# Energy of the complex BH₃·BeH₂: bounds proved in Lean

## Problem

I want rigorous lower and upper bounds on the ground-state energy of the complex BH₃·BeH₂, in hartree. It has 14 electrons, whose total spin is free. The Hamiltonian is the nonrelativistic Coulomb one, with fixed point nuclei, and the energy includes their repulsion. The Lean file below gives their positions in bohr.

## Result

The exact value is between -90.05374 and -42.1569987. The bounds differ by 53% of the size of the lower one.

## The claim in Lean 4

```lean
import Mathlib

open MeasureTheory

abbrev Space := EuclideanSpace ℝ (Fin 3)

/-- `N` quantum particles: their masses, their potential energy, and a condition on their wave function. -/
structure Particles (N : ℕ) where
  mass : Fin N → ℝ
  potential : (Fin N → Space) → ℝ
  Allowed : ((Fin N → Space) → ℝ) → Prop

def Particles.IsState {N : ℕ} (S : Particles N) (ψ : (Fin N → Space) → ℝ) : Prop :=
  ContDiff ℝ (⊤ : ℕ∞) ψ ∧ HasCompactSupport ψ ∧ S.Allowed ψ ∧ ∫ x, ψ x ^ 2 = 1

noncomputable def kinetic {N : ℕ} (mass : Fin N → ℝ) (ψ : (Fin N → Space) → ℝ)
    (x : Fin N → Space) : ℝ :=
  ∑ i, ∑ k, fderiv ℝ ψ x (Pi.single i (EuclideanSpace.single k 1)) ^ 2 / (2 * mass i)

noncomputable def Particles.energy {N : ℕ} (S : Particles N) (ψ : (Fin N → Space) → ℝ) : ℝ :=
  ∫ x, (kinetic S.mass ψ x + S.potential x * ψ x ^ 2)

noncomputable def Particles.groundEnergy {N : ℕ} (S : Particles N) : ℝ :=
  sInf (S.energy '' {ψ | S.IsState ψ})

/-- The Pauli principle for electrons, of which the first `up` have spin up and the rest spin down. -/
def Pauli {N : ℕ} (up : ℕ) (ψ : (Fin N → Space) → ℝ) : Prop :=
  ∀ i j : Fin N, i ≠ j → (i.val < up ↔ j.val < up) → ∀ x, ψ (x ∘ Equiv.swap i j) = -ψ x

/-- The Coulomb energy of electrons at `x`, among nuclei given as (charge, position). -/
noncomputable def coulomb {N : ℕ} (nuclei : List (ℝ × Space)) (x : Fin N → Space) : ℝ :=
  ∑ i, ((∑ j ∈ Finset.Iio i, 1 / ‖x i - x j‖) - (nuclei.map fun n => n.1 / ‖x i - n.2‖).sum)

/-- The Coulomb repulsion of the nuclei, with each pair counted once. -/
noncomputable def nuclearRepulsion : List (ℝ × Space) → ℝ
  | [] => 0
  | n :: rest => (rest.map fun m => n.1 * m.1 / ‖n.2 - m.2‖).sum + nuclearRepulsion rest

/-- `N` electrons, `up` of them with spin up, among fixed nuclei. -/
noncomputable def molecule (N up : ℕ) (nuclei : List (ℝ × Space)) : Particles N where
  mass _ := 1
  potential x := coulomb nuclei x + nuclearRepulsion nuclei
  Allowed := Pauli up

/-- The same particles, with a further condition on their wave function. -/
def Particles.restrict {N : ℕ} (S : Particles N) (P : ((Fin N → Space) → ℝ) → Prop) : Particles N :=
  { S with Allowed := fun ψ => S.Allowed ψ ∧ P ψ }

/-- The same particles, with `V` added to their potential energy. -/
def Particles.perturb {N : ℕ} (S : Particles N) (V : (Fin N → Space) → ℝ) : Particles N :=
  { S with potential := fun x => S.potential x + V x }

/-- The energy levels, by the min-max principle. They are counted from 0, with multiplicity. -/
noncomputable def Particles.level {N : ℕ} (S : Particles N) (k : ℕ) : ℝ :=
  sInf {E | ∃ ψ : Fin (k + 1) → (Fin N → Space) → ℝ, ∀ c : Fin (k + 1) → ℝ, ∑ a, c a ^ 2 = 1 →
    S.IsState (∑ a, c a • ψ a) ∧ S.energy (∑ a, c a • ψ a) ≤ E}

noncomputable def mean {N : ℕ} (f ψ : (Fin N → Space) → ℝ) : ℝ :=
  ∫ x, f x * ψ x ^ 2

/-- The value of `A` in the ground state, or its least value if there are several: the lower limit of
`A ψ` as the energy of `ψ` tends to the lowest. -/
noncomputable def Particles.groundValue {N : ℕ} (S : Particles N) (A : ((Fin N → Space) → ℝ) → ℝ) : ℝ :=
  sSup {a | ∃ ε > 0, ∀ ψ, S.IsState ψ → S.energy ψ ≤ S.groundEnergy + ε → a ≤ A ψ}

noncomputable def nuclei : List (ℝ × Space) :=
  [(5, !₂[0, 0, 1.522]), (1, !₂[1.88, 0, -0.104]), (1, !₂[0, 1.883, 2.697]),
   (1, !₂[0, -1.883, 2.697]), (4, !₂[0, 0, -2.073]), (1, !₂[0, 0, -4.506]),
   (1, !₂[-1.88, 0, -0.104])]

noncomputable def quantity : ℝ :=
  (molecule 14 7 nuclei).groundEnergy

def Claim (bound : ℝ) : Prop :=
  bound ≤ quantity
```

## Numerical facts

These assertions were checked in ball arithmetic. The proof assumes them, as the proposition `Facts` about exact real numbers, with their definitions in the namespace `Numerics`. A body of `...` stands for an array in the certificate.

```python
def nb() -> Nat: ...
def ng() -> Nat: ...
def wd(p: Nat) -> Real: ...
def ce(p: Nat, k: Nat) -> Real: ...
def c0(i: Nat, p: Nat) -> Real: ...
def qq(a: Nat) -> Real: ...
def vv(a: Nat) -> Real: ...
def rr(a: Nat) -> Real: ...
def hc(a: Nat, k: Nat) -> Real: ...
def ht(a: Nat, k: Nat) -> Real: ...
def ve() -> Real: ...
def ee() -> Real: ...
def zz(a: Nat) -> Real:
    return 5 if a==0 else 4 if a==4 else 1
def po(a: Nat, k: Nat) -> Real:
    return (1.88 if a==1 else -1.88 if a==6 else 0) if k==0 else (1.883 if a==2 else -1.883 if a==3 else 0) if k==1 else (1.522 if a==0 else 2.697 if a==2 else 2.697 if a==3 else -2.073 if a==4 else -4.506 if a==5 else -0.104)
@table(7,7)
def d2(a: Nat, b: Nat) -> Real:
    return sum((po(a,k)-po(b,k))**2 for k in range(3))
def uu(v: Real, s: Real) -> Real:
    return 2/sqrt(pi)*(boys(0,s/v)/sqrt(v))
@table(7)
def de(a: Nat) -> Real:
    return qq(a)*(rr(a)*uu(ve()+vv(a),rr(a)**2))-zz(a)
def hl(a: Nat, n: Nat, s: Real, t: Real) -> Real:
    return sum(min(hc(a,k)*max(ht(a,k)-s,0)**n,hc(a,k)*max(ht(a,k)-t,0)**n) for k in range(40))
def hu(a: Nat, n: Nat, s: Real, t: Real) -> Real:
    return sum(max(hc(a,k)*max(ht(a,k)-s,0)**n,hc(a,k)*max(ht(a,k)-t,0)**n) for k in range(40))
def ot(a: Nat, s: Real) -> Real:
    return sum(0 if b==a else de(b)/(sqrt(d2(a,b))+s) for b in range(7))
def lo(a: Nat, s: Real, t: Real) -> Real:
    return (hl(a,2,s,t)-zz(a))/(t if zz(a)<=hl(a,2,s,t) else s)-hu(a,1,s,t)-hu(a,2,s,t)**2/2+qq(a)*uu(ve()+vv(a),t**2)+ot(a,t)
def ok(a: Nat, s: Real, t: Real) -> Real:
    return min(ee()+lo(a,s,t),min(hl(a,2,s,t),hl(a,2,s,t)+2*t*hl(a,1,s,t)))
assert 0<ve() and 0<ee() and 0<ng()
assert all(0<qq(a) and 0<vv(a) and 0<rr(a) and 0<de(a) and zz(a)<=hl(a,2,0,rr(a)/ng()) for a in range(7))
assert all(ht(a,k)<=rr(a) for a in range(7) for k in range(40))
assert all(a==b or rr(a)+rr(b)<sqrt(d2(a,b)) for a in range(7) for b in range(7))
assert all(0<=ok(a,real(k)*(rr(a)/ng()),(real(k)+1)*(rr(a)/ng())) for a in range(7) for k in range(ng()))
nr=sum(zz(a)*zz(b)/sqrt(d2(a,b)) if a<b else 0 for a in range(7) for b in range(7))
bg=sum(qq(a)*qq(b)*uu(vv(a)+vv(b),d2(a,b)) for a in range(7) for b in range(7))
low=nr-bg/2-7*uu(ve()+ve(),0)-14*ee()
@table(nb(),nb())
def ov(p: Nat, q: Nat) -> Real:
    return prod(exp(-(ce(p,k)-ce(q,k))**2/(wd(p)+wd(q)))/sqrt(pi*(wd(p)+wd(q))) for k in range(3))
@table(nb(),nb())
def pw(p: Nat, q: Nat) -> Real:
    return wd(p)*wd(q)/(wd(p)+wd(q))
@table(nb(),nb(),3)
def pc(p: Nat, q: Nat, k: Nat) -> Real:
    return (wd(q)*ce(p,k)+wd(p)*ce(q,k))/(wd(p)+wd(q))
@table(8,7,nb())
def gs(k: Nat, i: Nat, r: Nat) -> Real:
    return c0(i,r) if k==0 else gs(k-1,i,r) if i<k else gs(k-1,i,r)-sum(gs(k-1,i,p)*gs(k-1,k-1,q)*ov(p,q) for p in range(nb()) for q in range(nb()))/sum(gs(k-1,k-1,p)*gs(k-1,k-1,q)*ov(p,q) for p in range(nb()) for q in range(nb()))*gs(k-1,k-1,r)
@table(7)
def nm(i: Nat) -> Real:
    return sum(gs(i,i,p)*gs(i,i,q)*ov(p,q) for p in range(nb()) for q in range(nb()))
def co(i: Nat, p: Nat) -> Real:
    return gs(i,i,p)/sqrt(nm(i))
@table(7,7,nb(),nb())
def dm(i: Nat, j: Nat, p: Nat, q: Nat) -> Real:
    return co(i,p)*co(j,q)*ov(p,q)
def ki(i: Nat, k: Nat) -> Real:
    return sum(dm(i,i,p,q)*(4/(wd(p)*wd(q)))*((pc(p,q,k)-ce(p,k))*(pc(p,q,k)-ce(q,k))+pw(p,q)/2) for p in range(nb()) for q in range(nb()))
def nu(i: Nat, a: Nat) -> Real:
    return sum(dm(i,i,p,q)*uu(pw(p,q),sum((pc(p,q,k)-po(a,k))**2 for k in range(3))) for p in range(nb()) for q in range(nb()))
@table(nb(),nb(),nb(),nb())
def er(p: Nat, q: Nat, r: Nat, s: Nat) -> Real:
    return uu(pw(p,q)+pw(r,s),sum((pc(p,q,k)-pc(r,s,k))**2 for k in range(3)))
def tw(i: Nat, j: Nat, k: Nat, l: Nat) -> Real:
    return sum(dm(k,l,r,s)*sum(dm(i,j,p,q)*er(p,q,r,s) for p in range(nb()) for q in range(nb())) for r in range(nb()) for s in range(nb()))
def jk(i: Nat, j: Nat) -> Real:
    return 0 if i==j else tw(i%7,i%7,j%7,j%7)-(tw(i%7,j%7,j%7,i%7) if i//7==j//7 else 0)
upp=sum(ki(i%7,k) for k in range(3) for i in range(14))/2+(sum(jk(i,j) for i in range(14) for j in range(14))/2-sum(zz(a)*sum(nu(i%7,a) for i in range(14)) for a in range(7))+nr)
assert all(0<wd(p) for p in range(nb()))
assert all(0<nm(i) for i in range(7))
assert -90.05374<=show(low)
assert show(upp)< -42.1569987
```

The certificate's arrays, by value or by size: nb = 59; ng = 800000; wd: 59; ce: 59 × 3; c0: 7 × 59; qq: 7; vv: 7; rr: 7; hc: 7 × 40; ht: 7 × 40; ve = 0.0666976359210756; ee = 0.4678861526125135.

The calls to `show` printed:

```text
[-90.05372103554978583032784 +/- 2.51e-24]
[-42.15699876720214015331635 +/- 4.01e-24]
```

## Proof

Comments that start with `-->` or `/->` are Lean's own output: what is new in the first goal and its hypotheses before the next tactic, apart from very long entries. In them, … is a subterm that hasn't changed since that goal or hypothesis was last shown.

```lean
-- Left out here: 11 repetitive declarations (HI, c, mul, …, sp).
noncomputable section
open MeasureTheory Numerics Real Finset Filter Topology
def g1 (v a x : ℝ) := exp (-(x-a)^2/v)/√(π*v)
def G (v : ℝ) (a x : Space) := ∏ k, g1 v (a k) (x k)
open ProbabilityTheory in
lemma mom {v : ℝ} (h : 0<v) (a b c : ℝ) : HI (g1 v a) 1 ∧ HI (fun x => g1 v a x*((x-b)*(x-c))) ((a-b)*(a-c)+v/2) := by
 obtain ⟨w,e⟩ : ∃ w : NNReal, (w:ℝ)=v/2 := ⟨⟨v/2,by positivity⟩,rfl⟩
 have n : w≠0 := by rintro rfl; simp at e; /-> e : 0 = v / 2  ⊢ False -/ linarith
 have p : g1 v a = gaussianPDFReal a w := by
  ext x; rw [g1,gaussianPDFReal,e,show 2*π*(v/2)=π*v by ring,show 2*(v/2)=v by ring]; /-> x : ℝ  ⊢ rexp (-(x - a) ^ 2 / v) / √(π * v) = (√(π * v))⁻¹ * rexp (-(x - a) ^ 2 / v) -/ ring
 rw [p]
 --> ⊢ HI (gaussianPDFReal a w) 1 ∧ HI (fun x => gaussianPDFReal a w x * ((x - b) * (x - c))) ((a - b) * (a - c) + v / 2)
 have m : MemLp (fun x : ℝ => x) 2 (gaussianReal a w) := memLp_id_gaussianReal 2
 have i := m.integrable (by norm_num)
 --> i : Integrable (fun x => x) (gaussianReal a w)
 have l (b : ℝ) : MemLp (fun x : ℝ => x-b) 2 (gaussianReal a w) := m.sub (memLp_const b)
 refine ⟨⟨integrable_gaussianPDFReal _ _,integral_gaussianPDFReal_eq_one _ n⟩,?_,?_⟩
 --> ⊢ Integrable (fun x => gaussianPDFReal a w x * ((x - b) * (x - c))) ℙ
 · have := (l b).integrable_mul (l c)
   --> this : Integrable ((fun x => x - b) * fun x => x - c) (gaussianReal a w)
   rw [gaussianReal_of_var_ne_zero _ n,integrable_withDensity_iff (measurable_gaussianPDF _ _) (by simp [gaussianPDF])] at this
   --> this : Integrable (fun x => ((fun x => x - b) * fun x => x - c) x * (gaussianPDF a w x).toReal) ℙ
   simpa [mul_comm] using this
 --> ⊢ ∫ (x : ℝ), (fun x => gaussianPDFReal a w x * ((x - b) * (x - c))) x = (a - b) * (a - c) + v / 2
 · have := covariance_eq_sub (l b) (l c)
   --> this : cov[fun x => x - b, fun x => x - c; gaussianReal a w] = ∫ (x : ℝ), ((fun x => x - b) * fun x => x - c) x ∂gaussianReal a w - (∫ (x : ℝ), x - b ∂gaussianReal a w) * ∫ (x : ℝ), x - c ∂gaussianReal a w
   rw [covariance_sub_const_left i,covariance_sub_const_right i,covariance_self i.aemeasurable] at this
   --> this : Var[fun x => x; gaussianReal a w] = …
   simp [integral_sub i (integrable_const _)] at this
   --> this : ↑w = ∫ (x : ℝ), (x - b) * (x - c) ∂gaussianReal a w - (a - b) * (a - c)
   rw [integral_gaussianReal_eq_integral_smul n] at this
   --> this : ↑w = (∫ (x : ℝ), gaussianPDFReal a w x • ((x - b) * (x - c))) - (a - b) * (a - c)
   simp only [smul_eq_mul] at this; /-> this : ↑w = (∫ (x : ℝ), gaussianPDFReal a w x * ((x - b) * (x - c))) - (a - b) * (a - c) -/ linarith
lemma Gi {v} (h : 0<v) (a) : HI (G v a) 1 := (HI.sp fun k => (mom h (a k) 0 0).1).c (fun _ => rfl) (by simp)
lemma Gm {v} (h : 0<v) (a k) (b c : ℝ) : HI (fun x => G v a x*((x k-b)*(x k-c))) ((a k-b)*(a k-c)+v/2) := by
 have this (j) : HI (fun x => g1 v (a j) x*(if j=k then (x-b)*(x-c) else 1)) (if j=k then (a j-b)*(a j-c)+v/2 else 1) := by
  split_ifs
  --> h✝ : j = k
  --> ⊢ HI (fun x => g1 v (a.ofLp j) x * ((x - b) * (x - c))) ((a.ofLp j - b) * (a.ofLp j - c) + v / 2)
  exact (mom h _ _ _).2
  --> h✝ : ¬j = k  ⊢ HI (fun x => g1 v (a.ofLp j) x * 1) 1
  simpa using (mom h (a j) 0 0).1
 exact (HI.sp this).c (fun x => by rw [prod_mul_distrib]; simp [G]) (by simp)
lemma G0 (v a x) : 0≤G v a x := by unfold G g1; /-> ⊢ 0 ≤ ∏ k, rexp (-(x.ofLp k - a.ofLp k) ^ 2 / v) / √(π * v) -/ positivity
lemma ns (a b : Space) : ‖a-b‖^2=∑ k, (a k-b k)^2 := by simp [EuclideanSpace.norm_sq_eq]
lemma Ge (v a x) : G v a x=exp (-‖x-a‖^2/v)/√(π*v)^3 := by
 simp only [G,g1,prod_div_distrib,←exp_sum,←sum_div,sum_neg_distrib,ns]; /-> ⊢ rexp ((-∑ x_1, (x.ofLp x_1 - a.ofLp x_1) ^ 2) / v) / ∏ x, √(π * v) = rexp ((-∑ x_1, (x.ofLp x_1 - a.ofLp x_1) ^ 2) / v) / √(π * v) ^ 3 -/ simp
lemma Gs (v a x) : G v a x=G v x a := by rw [Ge,Ge,norm_sub_rev]
def mid (v w : ℝ) (a b : Space) : Space := WithLp.toLp 2 fun k => (w*a k+v*b k)/(v+w)
lemma GG {v w} (h : 0<v) (k : 0<w) (a b x) : G v a x*G w b x=G (v+w) b a*G (v*w/(v+w)) (mid v w a b) x := by
 simp only [G,←prod_mul_distrib]; refine prod_congr rfl fun i _ => ?_
 --> i : Fin 3;  x✝ : i ∈ univ
 --> ⊢ g1 v (a.ofLp i) (x.ofLp i) * g1 w (b.ofLp i) (x.ofLp i) = g1 (v + w) (b.ofLp i) (a.ofLp i) * g1 (v * w / (v + w)) ((mid v w a b).ofLp i) (x.ofLp i)
 simp only [g1,mid]; rw [div_mul_div_comm,div_mul_div_comm,←exp_add,←exp_add,←sqrt_mul (by positivity),←sqrt_mul (by positivity)]
 --> ⊢ rexp (-(x.ofLp i - a.ofLp i) ^ 2 / v + -(x.ofLp i - b.ofLp i) ^ 2 / w) / √(π * v * (π * w)) = rexp (-(a.ofLp i - b.ofLp i) ^ 2 / (v + w) + -(x.ofLp i - (w * a.ofLp i + v * b.ofLp i) / (v + w)) ^ 2 / (v * w / (v + w))) / √(π * (v + w) * (π * (v * w / (v + w))))
 congr 2 <;> field_simp <;> ring
lemma Gc {v w} (h : 0<v) (k : 0<w) (a b) : HI (fun x => G v a x*G w b x) (G (v+w) b a) :=
 ((Gi (by positivity) _).mul _).c (GG h k a b) (by simp)
def U (v : ℝ) (a b : Space) := uu v (‖a-b‖^2)
lemma ue (v s) : uu v s=2/√π*((∫ t in (0:ℝ)..1, exp (-(s/v)*t^2))/√v) := by simp [uu,boys]
lemma up {v} (h : 0<v) (s) : 0<uu v s := by
 have : 0<∫ t in (0:ℝ)..1, exp (-(s/v)*t^2) := intervalIntegral.intervalIntegral_pos_of_pos (Continuous.intervalIntegrable (by fun_prop) _ _) (fun _ => exp_pos _) one_pos
 rw [ue]; positivity
lemma um {v s t} (h : 0<v) (k : s≤t) : uu v t≤uu v s := by
 rw [ue,ue]; gcongr _*(?_/_)
 refine intervalIntegral.integral_mono zero_le_one (Continuous.intervalIntegrable (by fun_prop) _ _) (Continuous.intervalIntegrable (by fun_prop) _ _) fun x => ?_
 beta_reduce; gcongr
def Rp (v : ℝ) (a b : Space) := ∫ u in Set.Ioi (0:ℝ), π*G (u+v) b a
lemma sub1 {v : ℝ} (h : 0≤v) (a b) : Rp v a b=2/√π*∫ t in {t : ℝ | 0<t ∧ v*t^2<1}, exp (-‖a-b‖^2*t^2) := by
 have im : (fun t : ℝ => (t^2)⁻¹-v) '' {t | 0<t ∧ v*t^2<1}=Set.Ioi 0 := by
  ext u; constructor
  --> u : ℝ  ⊢ u ∈ (fun t => (t ^ 2)⁻¹ - v) '' {t | 0 < t ∧ v * t ^ 2 < 1} → u ∈ Set.Ioi 0
  · rintro ⟨t,⟨p,q⟩,rfl⟩; simp only [Set.mem_Ioi,sub_pos]; /-> t : ℝ;  p : 0 < t;  q : v * t ^ 2 < 1  ⊢ v < (t ^ 2)⁻¹ -/ rwa [←one_div,lt_div_iff₀ (by positivity)]
  --> u : ℝ  ⊢ u ∈ Set.Ioi 0 → u ∈ (fun t => (t ^ 2)⁻¹ - v) '' {t | 0 < t ∧ v * t ^ 2 < 1}
  · intro (p : 0<u)
    --> p : 0 < u
    have q : 0<u+v := by positivity
    refine ⟨(√(u+v))⁻¹,⟨by positivity,?_⟩,by simp [sq_sqrt q.le]⟩
    --> ⊢ v * (√(u + v))⁻¹ ^ 2 < 1
    rw [inv_pow,sq_sqrt q.le,mul_inv_lt_iff₀ q]; /-> ⊢ v < 1 * (u + v) -/ linarith
 have m : MeasurableSet {t : ℝ | 0<t ∧ v*t^2<1} := by measurability
 rw [Rp,←im,integral_image_eq_integral_abs_deriv_smul m (f':=fun t => -(2/t^3)),←integral_const_mul]
 --> ⊢ ∫ (x : ℝ) in {t | 0 < t ∧ v * t ^ 2 < 1}, |(-(2 / x ^ 3))| • (π * G ((x ^ 2)⁻¹ - v + v) b a) = ∫ (a_1 : ℝ) in {t | 0 < t ∧ v * t ^ 2 < 1}, 2 / √π * rexp (-‖a - b‖ ^ 2 * a_1 ^ 2)
 · refine setIntegral_congr_fun m fun t ⟨p,_⟩ => ?_
   --> t : ℝ;  x✝ : t ∈ {t | 0 < t ∧ v * t ^ 2 < 1};  p : 0 < t;  right✝ : v * t ^ 2 < 1
   --> ⊢ |(-(2 / t ^ 3))| • (π * G ((t ^ 2)⁻¹ - v + v) b a) = 2 / √π * rexp (-‖a - b‖ ^ 2 * t ^ 2)
   simp only [Ge,sub_add_cancel,abs_neg,smul_eq_mul,div_inv_eq_mul]
   --> ⊢ |2 / t ^ 3| * (π * (rexp (-‖a - b‖ ^ 2 * t ^ 2) / √(π * (t ^ 2)⁻¹) ^ 3)) = …
   rw [abs_of_pos (by positivity),sqrt_mul pi_pos.le,sqrt_inv,sqrt_sq p.le]
   --> ⊢ 2 / t ^ 3 * (π * (rexp (-‖a - b‖ ^ 2 * t ^ 2) / (√π * t⁻¹) ^ 3)) = 2 / √π * rexp (-‖a - b‖ ^ 2 * t ^ 2)
   field_simp; /-> ⊢ π = √π ^ 2 -/ rw [sq_sqrt pi_pos.le]
 --> ⊢ ∀ x ∈ {t | 0 < t ∧ v * t ^ 2 < 1}, HasDerivWithinAt (fun t => (t ^ 2)⁻¹ - v) (-(2 / x ^ 3)) {t | 0 < t ∧ v * t ^ 2 < 1} x
 · rintro t ⟨p,_⟩
   --> t : ℝ;  p : 0 < t;  right✝ : v * t ^ 2 < 1
   --> ⊢ HasDerivWithinAt (fun t => (t ^ 2)⁻¹ - v) (-(2 / t ^ 3)) {t | 0 < t ∧ v * t ^ 2 < 1} t
   refine ((((hasDerivAt_pow 2 t).inv (by positivity)).sub_const v).congr_deriv ?_).hasDerivWithinAt
   --> ⊢ -(↑2 * t ^ (2 - 1)) / (t ^ 2) ^ 2 = -(2 / t ^ 3)
   norm_num; /-> ⊢ -(2 * t) / (t ^ 2) ^ 2 = -(2 / t ^ 3) -/ field_simp
 --> ⊢ Set.InjOn (fun t => (t ^ 2)⁻¹ - v) {t | 0 < t ∧ v * t ^ 2 < 1}
 · rintro s ⟨p,_⟩ t ⟨q,_⟩ e
   --> s : ℝ;  p : 0 < s;  right✝¹ : v * s ^ 2 < 1;  t : ℝ;  q : 0 < t;  right✝ : v * t ^ 2 < 1
   --> e : (fun t => (t ^ 2)⁻¹ - v) s = (fun t => (t ^ 2)⁻¹ - v) t  ⊢ s = t
   simpa [sq_eq_sq₀ p.le q.le] using e
lemma rep0 (a b) : Rp 0 a b=1/‖a-b‖ := by
 rw [sub1 le_rfl,show {t : ℝ | 0<t ∧ 0*t^2<1}=Set.Ioi 0 by ext; simp,integral_gaussian_Ioi,sqrt_div pi_pos.le,sqrt_sq (norm_nonneg _)]; /-> ⊢ 2 / √π * (√π / ‖a - b‖ / 2) = 1 / ‖a - b‖ -/ field_simp
lemma rep {v} (h : 0<v) (a b) : Rp v a b=U v a b := by
 have p := sqrt_pos.2 h
 --> p : 0 < √v
 have : {t : ℝ | 0<t ∧ v*t^2<1}=Set.Ioo 0 (1/√v) := by
  ext t; refine and_congr_right fun q => ?_
  --> t : ℝ;  q : 0 < t  ⊢ v * t ^ 2 < 1 ↔ t < 1 / √v
  rw [lt_div_iff₀ p,←sq_lt_one_iff₀ (mul_pos q p).le,mul_pow,sq_sqrt h.le,mul_comm]
 rw [sub1 h.le,this,←integral_Ioc_eq_integral_Ioo,←intervalIntegral.integral_of_le (by positivity),U,ue]
 --> ⊢ 2 / √π * ∫ (x : ℝ) in 0..1 / √v, rexp (-‖a - b‖ ^ 2 * x ^ 2) = 2 / √π * ((∫ (t : ℝ) in 0..1, rexp (-(‖a - b‖ ^ 2 / v) * t ^ 2)) / √v)
 have e := intervalIntegral.integral_comp_div (a:=0) (b:=1) (fun t => exp (-‖a-b‖^2*t^2)) p.ne'
 --> e : ∫ (x : ℝ) in 0..1, rexp (-‖a - b‖ ^ 2 * (x / √v) ^ 2) = √v • ∫ (x : ℝ) in 0 / √v..1 / √v, rexp (-‖a - b‖ ^ 2 * x ^ 2)
 simp only [div_pow,sq_sqrt h.le,zero_div,smul_eq_mul] at e
 --> e : ∫ (x : ℝ) in 0..1, rexp (-‖a - b‖ ^ 2 * (x ^ 2 / v)) = √v * ∫ (x : ℝ) in 0..1 / √v, rexp (-‖a - b‖ ^ 2 * x ^ 2)
 congr 1; rw [eq_div_iff p.ne',mul_comm,←e]; congr 1; ext t; congr 1; /-> t : ℝ  ⊢ -‖a - b‖ ^ 2 * (t ^ 2 / v) = -(‖a - b‖ ^ 2 / v) * t ^ 2 -/ ring
lemma repi {v} (h : 0<v) (a b) : Integrable (fun u => π*G (u+v) b a) (volume.restrict (Set.Ioi 0)) :=
 .of_integral_ne_zero ((rep h a b).trans_ne (up h _).ne')
lemma GR {v w} (h : 0<v) (k : 0≤w) (a b) : HI (fun x => G v a x*Rp w x b) (U (v+w) a b) := by
 have p : 0<v+w := by positivity
 suffices e : ∫ x, G v a x*Rp w x b=U (v+w) a b from ⟨.of_integral_ne_zero (e.trans_ne (up p _).ne'),e⟩
 --> ⊢ ∫ (x : Space), G v a x * Rp w x b = U (v + w) a b
 have e : ∀ᵐ u ∂volume.restrict (Set.Ioi (0:ℝ)), HI (fun x => G v a x*(π*G (u+w) b x)) (π*G (u+(v+w)) b a) := by
  filter_upwards [ae_restrict_mem measurableSet_Ioi] with u (q : 0<u)
  --> u : ℝ;  q : 0 < u
  exact ((Gc h (show 0<u+w by positivity) a b).mul π).c (fun _ => by ring) (by rw [add_left_comm])
 rw [←rep p]; simp only [Rp,←integral_const_mul]
 --> ⊢ ∫ (x : Space), ∫ (a_1 : ℝ) in Set.Ioi 0, G v a x * (π * G (a_1 + w) b x) = ∫ (u : ℝ) in Set.Ioi 0, π * G (u + (v + w)) b a
 rw [←integral_integral_swap]
 --> ⊢ ∫ (x : ℝ) in Set.Ioi 0, ∫ (y : Space), G v a y * (π * G (x + w) b y) = …
 exact integral_congr_ae (e.mono fun _ h => h.2)
 --> ⊢ Integrable (Function.uncurry fun a_1 x => G v a x * (π * G (a_1 + w) b x)) ((volume.restrict (Set.Ioi 0)).prod volume)
 refine (integrable_prod_iff (Measurable.aestronglyMeasurable (by unfold Function.uncurry G g1; fun_prop))).2 ⟨e.mono fun _ h => h.1,(repi p a b).congr (e.mono fun u h => h.2.symm.trans ?_)⟩
 --> u : ℝ;  h : HI (fun x => G v a x * (π * G (u + w) b x)) (π * G (u + (v + w)) b a)
 --> ⊢ ∫ (x : Space), (fun x => G v a x * (π * G (u + w) b x)) x = (fun x => ∫ (y : Space), ‖Function.uncurry (fun a_1 x => G v a x * (π * G (a_1 + w) b x)) (x, y)‖) u
 congr 1; ext x; /-> x : Space  ⊢ … = ‖Function.uncurry … (u, x)‖ -/ exact (norm_of_nonneg (mul_nonneg (G0 ..) (mul_nonneg pi_pos.le (G0 ..)))).symm
lemma GC {v} (h : 0<v) (a b) : HI (fun x => G v a x*(1/‖x-b‖)) (U v a b) := by simpa only [rep0,add_zero] using GR h le_rfl a b
lemma GU {v w} (h : 0<v) (k : 0<w) (a b) : HI (fun x => G v a x*U w x b) (U (v+w) a b) := by simpa only [rep k] using GR h k.le a b
lemma Ule {v} (h : 0<v) {a b} (n : a≠b) : U v a b≤1/‖a-b‖ := by
 rw [←rep h,←rep0,sub1 h.le,sub1 le_rfl]; gcongr _*?_
 --> ⊢ ∫ (t : ℝ) in {t | 0 < t ∧ v * t ^ 2 < 1}, rexp (-‖a - b‖ ^ 2 * t ^ 2) ≤ ∫ (t : ℝ) in {t | 0 < t ∧ 0 * t ^ 2 < 1}, rexp (-‖a - b‖ ^ 2 * t ^ 2)
 exact setIntegral_mono_set (integrable_exp_neg_mul_sq (pow_pos (norm_sub_pos_iff.2 n) 2)).integrableOn (.of_forall fun _ => (exp_pos _).le) (.of_forall fun t p => ⟨p.1,by simp⟩)
lemma PD {ι} [Fintype ι] (q v : ι → ℝ) (a : ι → Space) (h : ∀ i, 0<v i) : 0≤∑ i, ∑ j, q i*q j*U (v i+v j) (a i) (a j) := by
 have e := @HI.sum ℝ ⟨volume.restrict (Set.Ioi 0)⟩ (ι×ι) univ _ _ fun p _ => @HI.mul ℝ ⟨volume.restrict (Set.Ioi 0)⟩ _ _ ⟨repi (add_pos (h p.1) (h p.2)) (a p.1) (a p.2),rep (add_pos (h p.1) (h p.2)) _ _⟩ (q p.1*q p.2)
 --> e : HI (fun x => ∑ i, q i.1 * q i.2 * (π * G (x + (v i.1 + v i.2)) (a i.2) (a i.1))) (∑ i, q i.1 * q i.2 * U (v i.1 + v i.2) (a i.1) (a i.2))
 have e := e.2
 --> e : ∫ (x : ℝ), … x = ∑ i, …
 simp only [Fintype.sum_prod_type] at e
 --> e : ∫ (x : ℝ) in Set.Ioi 0, ∑ x_1, ∑ x_2, q x_1 * q x_2 * (π * G (x + (v x_1 + v x_2)) (a x_2) (a x_1)) = ∑ x, ∑ x_1, q x * q x_1 * U (v x + v x_1) (a x) (a x_1)
 rw [←e]; refine setIntegral_nonneg measurableSet_Ioi fun u (p : 0<u) => ?_
 --> u : ℝ;  p : 0 < u  ⊢ 0 ≤ ∑ x, ∑ x_1, q x * q x_1 * (π * G (u + (v x + v x_1)) (a x_1) (a x))
 have k (i) : 0<u/2+v i := by linarith [h i]
 have f := HI.sum univ fun i _ => HI.sum univ fun j _ => ((Gc (k i) (k j) (a i) (a j)).mul π).mul (q i*q j)
 --> f : HI (fun x => ∑ i, ∑ i_1, q i * q i_1 * (π * (G (u / 2 + v i) (a i) x * G (u / 2 + v i_1) (a i_1) x))) (∑ i, ∑ i_1, q i * q i_1 * (π * G (u / 2 + v i + (u / 2 + v i_1)) (a i_1) (a i)))
 simp only [show ∀ i j, u/2+v i+(u/2+v j)=u+(v i+v j) by intros; ring] at f
 --> f : HI … (∑ x, ∑ x_1, q x * q x_1 * (π * G (u + (v x + v x_1)) (a x_1) (a x)))
 rw [←f.2]; refine integral_nonneg fun x => (mul_nonneg pi_pos.le (mul_self_nonneg (∑ i, q i*G (u/2+v i) (a i) x))).trans_eq ?_
 --> x : Space
 --> ⊢ π * ((∑ i, q i * G (u / 2 + v i) (a i) x) * ∑ i, q i * G (u / 2 + v i) (a i) x) = ∑ i, ∑ i_1, q i * q i_1 * (π * (G (u / 2 + v i) (a i) x * G (u / 2 + v i_1) (a i_1) x))
 rw [sum_mul_sum]; simp only [mul_sum]; congr! 2; /-> x✝¹ : ι;  a✝¹ : x✝¹ ∈ univ;  x✝ : ι;  a✝ : x✝ ∈ univ  ⊢ π * (q x✝¹ * G (u / 2 + v x✝¹) (a x✝¹) x * (q x✝ * G (u / 2 + v x✝) (a x✝) x)) = q x✝¹ * q x✝ * (π * (G (u / 2 + v x✝¹) (a x✝¹) x * G (u / 2 + v x✝) (a x✝) x)) -/ ring
lemma one {n} {f : Fin n → Space → ℝ} {a : Fin n → ℝ} (h : ∀ i, HI (f i) (a i)) (j) {W : Space → ℝ} {b} (k : HI (fun x => f j x*W x) b) : HI (fun x : Fin n → Space => (∏ i, f i (x i))*W (x j)) (b*∏ i, if i=j then 1 else a i) := by
 have this (i) : HI (fun x => f i x*(if i=j then W x else 1)) ((if i=j then b else 1)*(if i=j then 1 else a i)) := by
  by_cases e : i=j
  --> e : i = j
  simpa [e] using k
  --> e : ¬i = j
  simpa [e] using h i
 exact (HI.pi this).c (fun x => by rw [prod_mul_distrib]; simp) (by rw [prod_mul_distrib]; /-> ⊢ (b * ∏ i, if i = j then 1 else a i) = (∏ x, if x = j then b else 1) * ∏ x, if x = j then 1 else a x -/ simp)
abbrev X := Fin 14 → Space
lemma ERI {v w} (h : 0<v) (k : 0<w) (a b) : HI (fun z : Space×Space => G v a z.1*(G w b z.2*(1/‖z.2-z.1‖))) (U (v+w) a b) := by
 have e (x) := (GC k b x).mul (G v a x)
 --> e : ∀ (x : Space), HI (fun x_1 => G v a x * (G w b x_1 * (1 / ‖x_1 - x‖))) (G v a x * U w b x)
 have s (x) : U w b x=U w x b := by rw [U,U,norm_sub_rev]
 simp only [s] at e
 --> e : ∀ (x : Space), HI (fun x_1 => G v a x * (G w b x_1 * (1 / ‖x_1 - x‖))) (G v a x * U w x b)
 have i : Integrable (fun z : Space×Space => G v a z.1*(G w b z.2*(1/‖z.2-z.1‖))) (volume.prod volume) := by
  refine (integrable_prod_iff (Measurable.aestronglyMeasurable (by unfold G g1; fun_prop))).2 ⟨.of_forall fun x => (e x).1,(GU h k a b).1.congr (.of_forall fun x => (e x).2.symm.trans ?_)⟩
  --> x : Space
  --> ⊢ ∫ (x_1 : Space), (fun x_2 => G v a x * (G w b x_2 * (1 / ‖x_2 - x‖))) x_1 = (fun x => ∫ (y : Space), ‖G v a (x, y).1 * (G w b (x, y).2 * (1 / ‖(x, y).2 - (x, y).1‖))‖) x
  congr 1; ext y; /-> y : Space  ⊢ (fun x_1 => G v a x * (G w b x_1 * (1 / ‖x_1 - x‖))) y = … -/ exact (norm_of_nonneg (by unfold G g1; positivity)).symm
 refine ⟨i,(integral_prod _ i).trans ?_⟩
 --> ⊢ ∫ (x : Space) (y : Space), G v a (x, y).1 * (G w b (x, y).2 * (1 / ‖(x, y).2 - (x, y).1‖)) = U (v + w) a b
 simp only [fun x => (e x).2]; /-> ⊢ ∫ (x : Space), G v a x * U w x b = U (v + w) a b -/ exact (GU h k a b).2
lemma two {n} {f : Fin (n+1) → Space → ℝ} {a : Fin (n+1) → ℝ} (h : ∀ i, HI (f i) (a i)) (c : ∀ i, Measurable (f i)) (i j) (ne : j≠i) {b} (k : HI (fun z : Space×Space => f i z.1*(f j z.2*(1/‖z.2-z.1‖))) b) : HI (fun x : Fin (n+1) → Space => (∏ l, f l (x l))*(1/‖x j-x i‖)) (b*∏ l, if l=i ∨ l=j then 1 else a l) := by
 obtain ⟨j,rfl⟩ := Fin.exists_succAbove_eq ne
 --> j : Fin n;  ne : i.succAbove j ≠ i
 --> k : HI (fun z => f i z.1 * (f (i.succAbove j) z.2 * (1 / ‖z.2 - z.1‖))) b
 --> ⊢ HI (fun x => (∏ l, f l (x l)) * (1 / ‖x (i.succAbove j) - x i‖)) (b * ∏ l, if l = i ∨ l = i.succAbove j then 1 else a l)
 cases n with
 --> f : Fin (0 + 1) → Space → ℝ;  a : Fin (0 + 1) → ℝ;  h : ∀ (i : Fin (0 + 1)), HI (f i) (a i)
 --> c : ∀ (i : Fin (0 + 1)), Measurable (f i);  i : Fin (0 + 1);  j : Fin 0
 | zero => exact j.elim0
 | succ n =>
 --> f : Fin (n + 1 + 1) → Space → ℝ;  a : Fin (n + 1 + 1) → ℝ
 --> h : ∀ (i : Fin (n + 1 + 1)), HI (f i) (a i);  c : ∀ (i : Fin (n + 1 + 1)), Measurable (f i)
 --> i : Fin (n + 1 + 1);  j : Fin (n + 1)
 have r := HI.pi fun l => h (i.succAbove (j.succAbove l))
 --> r : HI (fun x => ∏ i_1, f (i.succAbove (j.succAbove i_1)) (x i_1)) (∏ i_1, a (i.succAbove (j.succAbove i_1)))
 let e := (MeasurableEquiv.piFinSuccAbove (fun _ => Space) i).trans (((MeasurableEquiv.refl Space).prodCongr (MeasurableEquiv.piFinSuccAbove (fun _ => Space) j)).trans MeasurableEquiv.prodAssoc.symm)
 have m : MeasurePreserving e := ((volume_preserving_prodAssoc.symm _).comp ((MeasurePreserving.id volume).prod (volume_preserving_piFinSuccAbove (fun _ => Space) j))).comp (volume_preserving_piFinSuccAbove (fun _ => Space) i)
 have t := integral_prod_mul (μ:=volume) (ν:=volume) (fun z : Space×Space => f i z.1*(f (i.succAbove j) z.2*(1/‖z.2-z.1‖))) (fun x : Fin n → Space => ∏ l, f (i.succAbove (j.succAbove l)) (x l))
 --> t : ∫ (z : (Space × Space) × (Fin n → Space)), f i z.1.1 * (f (i.succAbove j) z.1.2 * (1 / ‖z.1.2 - z.1.1‖)) * ∏ l, f (i.succAbove (j.succAbove l)) (z.2 l) ∂volume.prod volume = (∫ (x : Space × Space), f i x.1 * (f (i.succAbove j) x.2 * (1 / ‖x.2 - x.1‖))) * ∫ (y : Fin n → Space), ∏ l, f (i.succAbove (j.succAbove l)) (y l)
 rw [k.2,r.2] at t
 --> t : … = b * ∏ i_1, a (i.succAbove (j.succAbove i_1))
 refine HI.c ⟨m.integrable_comp_of_integrable (k.1.mul_prod r.1),(m.integral_comp' _).trans t⟩ (fun x => ?_) ?_
 --> x : Fin (n + 1 + 1) → Space
 --> ⊢ … = ((fun z => f i z.1.1 * (f (i.succAbove j) z.1.2 * (1 / ‖z.1.2 - z.1.1‖)) * ∏ i_1, f (i.succAbove (j.succAbove i_1)) (z.2 i_1)) ∘ ⇑e) x
 · change _=f i (x i)*(f _ (x (i.succAbove j))*(1/‖x (i.succAbove j)-x i‖))*∏ l, f _ (x (i.succAbove (j.succAbove l)))
   --> ⊢ … = f i (x i) * (f (i.succAbove j) (x (i.succAbove j)) * (1 / ‖x (i.succAbove j) - x i‖)) * ∏ l, f (i.succAbove (j.succAbove l)) (x (i.succAbove (j.succAbove l)))
   rw [Fin.prod_univ_succAbove _ i,Fin.prod_univ_succAbove _ j]; /-> ⊢ f i (x i) * (… * ∏ i_1, f (i.succAbove (j.succAbove i_1)) (x (i.succAbove (j.succAbove i_1)))) * (1 / ‖x (i.succAbove j) - x i‖) = f i (x i) * (f (i.succAbove j) (x (i.succAbove j)) * (1 / ‖x (i.succAbove j) - x i‖)) * … -/ ring
 --> ⊢ (b * ∏ l, if l = i ∨ l = i.succAbove j then 1 else a l) = b * ∏ i_1, a (i.succAbove (j.succAbove i_1))
 · rw [Fin.prod_univ_succAbove _ i,Fin.prod_univ_succAbove _ j]; /-> ⊢ b * ((if i = i ∨ i = i.succAbove j then 1 else a i) * ((if i.succAbove j = i ∨ i.succAbove j = i.succAbove j then 1 else a (i.succAbove j)) * ∏ i_1, if i.succAbove (j.succAbove i_1) = i ∨ i.succAbove (j.succAbove i_1) = i.succAbove j then 1 else a (i.succAbove (j.succAbove i_1)))) = … -/ simp
def P (a : ℕ) : Space := WithLp.toLp 2 fun k => po a k
lemma dP (a b) : d2 a b=‖P a-P b‖^2 := by rw [ns,d2,sum_range]; /-> ⊢ ∑ i, (po a ↑i - po b ↑i) ^ 2 = ∑ k, ((P a).ofLp k - (P b).ofLp k) ^ 2 -/ rfl
def V (x : X) := (∑ i, ∑ j, 1/‖x j-x i‖)/2-(∑ a ∈ range 7, zz a*∑ i, 1/‖x i-P a‖)+nr
abbrev M := molecule 14 7 nuclei
lemma MV (x) : M.potential x=V x := by
 have n : nuclei=[0,1,2,3,4,5,6].map fun a => (zz a,P a) := by
  simp [nuclei,zz,P,funext_iff,Fin.forall_fin_succ,po]
 have r : nuclearRepulsion nuclei=nr := by
  simp [n,nuclearRepulsion,nr,sum_range_succ,dP]; ring
 have e (i j) : 1/‖x j-x i‖=(if j < i then 1/‖x i-x j‖ else 0)+(if i<j then 1/‖x j-x i‖ else 0) := by
  rcases lt_trichotomy i j with h|h|h
  --> h : i < j
  simp [h,h.not_gt]; simp [h]; /-> h : j < i -/ simp [h,h.not_gt,norm_sub_rev]
 change coulomb _ _+_=_
 --> ⊢ coulomb nuclei x + nuclearRepulsion nuclei = V x
 rw [r,V,coulomb,sum_sub_distrib]; congr 2
 --> ⊢ ∑ x_1, ∑ j < x_1, 1 / ‖x x_1 - x j‖ = (∑ i, ∑ j, 1 / ‖x j - x i‖) / 2
 · rw [sum_congr rfl fun i _ => sum_congr rfl fun j _ => e i j]
   --> ⊢ ∑ x_1, ∑ j < x_1, 1 / ‖x x_1 - x j‖ = (∑ i, ∑ j, ((if j < i then 1 / ‖x i - x j‖ else 0) + if i < j then 1 / ‖x j - x i‖ else 0)) / 2
   simp only [sum_add_distrib]; rw [sum_comm (f:=fun i j => if i<j then 1/‖x j-x i‖ else 0)]
   --> ⊢ ∑ x_1, ∑ j < x_1, 1 / ‖x x_1 - x j‖ = ((∑ x_1, ∑ x_2, if x_2 < x_1 then 1 / ‖x x_1 - x x_2‖ else 0) + ∑ y, ∑ x_1, if x_1 < y then 1 / ‖x y - x x_1‖ else 0) / 2
   simp only [←sum_filter,filter_gt_eq_Iio]; /-> ⊢ ∑ x_1, ∑ j < x_1, 1 / ‖x x_1 - x j‖ = (∑ x_1, ∑ j < x_1, 1 / ‖x x_1 - x j‖ + ∑ x_1, ∑ j < x_1, 1 / ‖x x_1 - x j‖) / 2 -/ ring
 --> ⊢ ∑ x_1, (List.map (fun n => n.1 / ‖x x_1 - n.2‖) nuclei).sum = ∑ a ∈ range 7, zz a * ∑ i, 1 / ‖x i - P a‖
 · simp only [mul_sum]; rw [sum_comm]; congr! 1; simp [n,sum_range_succ]; /-> x✝ : Fin 14;  a✝ : x✝ ∈ univ  ⊢ zz 0 / ‖x x✝ - P 0‖ + (zz 1 / ‖x x✝ - P 1‖ + (zz 2 / ‖x x✝ - P 2‖ + (zz 3 / ‖x x✝ - P 3‖ + (zz 4 / ‖x x✝ - P 4‖ + (zz 5 / ‖x x✝ - P 5‖ + zz 6 / ‖x x✝ - P 6‖))))) = zz 0 * ‖x x✝ - P 0‖⁻¹ + zz 1 * ‖x x✝ - P 1‖⁻¹ + zz 2 * ‖x x✝ - P 2‖⁻¹ + zz 3 * ‖x x✝ - P 3‖⁻¹ + zz 4 * ‖x x✝ - P 4‖⁻¹ + zz 5 * ‖x x✝ - P 5‖⁻¹ + zz 6 * ‖x x✝ - P 6‖⁻¹ -/ ring
def dir (i : Fin 14) (k : Fin 3) : X := Pi.single i (EuclideanSpace.single k 1)
lemma MK (f x) : kinetic M.mass f x=(∑ i, ∑ k, fderiv ℝ f x (dir i k)^2)/2 := by
 simp only [kinetic,molecule,mul_one,sum_div,dir]
lemma line {f : X → ℝ} (h : Differentiable ℝ f) {x v d} (k : HasDerivAt (fun t : ℝ => f (x+t•v)) d 0) : fderiv ℝ f x v=d := ((h x).hasFDerivAt.hasLineDerivAt v).unique k
lemma nd (x a : Space) (k) : HasDerivAt (fun t : ℝ => ‖x+t•EuclideanSpace.single k 1-a‖^2) (2*(x k-a k)) 0 := by
 refine ((((hasDerivAt_id' (0:ℝ)).smul_const (EuclideanSpace.single k (1:ℝ))).const_add x).sub_const a).norm_sq.congr_deriv ?_
 simp [EuclideanSpace.inner_single_right]
def Ce (a : ℕ) : Space := WithLp.toLp 2 fun k => ce a k
def orb (i : ℕ) (x : Space) := ∑ p ∈ range nb, co i p*G (wd p) (Ce p) x
def dor (i : ℕ) (k : Fin 3) (x : Space) := ∑ p ∈ range nb, co i p*(G (wd p) (Ce p) x*(-2*(x k-ce p k)/wd p))
def ip (f g : ℕ → ℝ) := ∑ p ∈ range nb, ∑ q ∈ range nb, f p*g q*ov p q
lemma ovG (p q) : ov p q=G (wd p+wd q) (Ce q) (Ce p) := by rw [ov,Finset.prod_range]; /-> ⊢ ∏ i, rexp (-(ce p ↑i - ce q ↑i) ^ 2 / (wd p + wd q)) / √(π * (wd p + wd q)) = G (wd p + wd q) (Ce q) (Ce p) -/ rfl
lemma ips (f g) : ip f g=ip g f := by
 unfold ip; rw [sum_comm]; congr! 2; rw [ovG,ovG,Gs,add_comm]; /-> x✝¹ : ℕ;  a✝¹ : x✝¹ ∈ range nb;  x✝ : ℕ;  a✝ : x✝ ∈ range nb  ⊢ f x✝ * g x✝¹ * G (wd x✝¹ + wd x✝) (Ce x✝) (Ce x✝¹) = g x✝¹ * f x✝ * G (wd x✝¹ + wd x✝) (Ce x✝) (Ce x✝¹) -/ ring
lemma ipl (f g h : ℕ → ℝ) (c) : ip (fun r => f r-c*g r) h=ip f h-c*ip g h := by
 simp only [ip,mul_sum,←sum_sub_distrib]; congr! 2; /-> x✝¹ : ℕ;  a✝¹ : x✝¹ ∈ range nb;  x✝ : ℕ;  a✝ : x✝ ∈ range nb  ⊢ (f x✝¹ - c * g x✝¹) * h x✝ * ov x✝¹ x✝ = f x✝¹ * h x✝ * ov x✝¹ x✝ - c * (g x✝¹ * h x✝ * ov x✝¹ x✝) -/ ring
structure UF : Prop where
 w : ∀ p<nb, 0<wd p
 n : ∀ i<7, 0<nm i
lemma gso (F : UF) (k) : ∀ i j, i<7 → k≤ i → j<k → ip (gs k i) (gs j j)=0 := by
 induction k with
 --> ⊢ ∀ (i j : ℕ), i < 7 → 0 ≤ i → j < 0 → ip (gs 0 i) (gs j j) = 0
 | zero => simp
 | succ k H =>
  --> H : ∀ (i j : ℕ), i < 7 → k ≤ i → j < k → ip (gs k i) (gs j j) = 0
  --> ⊢ ∀ (i j : ℕ), i < 7 → k + 1 ≤ i → j < k + 1 → ip (gs (k + 1) i) (gs j j) = 0
  intro i j a b c
  --> i j : ℕ;  a : i < 7;  b : k + 1 ≤ i;  c : j < k + 1
  have : gs (k+1) i=fun r => gs k i r-ip (gs k i) (gs k k)/nm k*gs k k r := by
   ext r; rw [gs,if_neg (by omega),if_neg (by omega)]; /-> r : ℕ  ⊢ gs (k + 1 - 1) i r - ((∑ p ∈ range nb, ∑ q ∈ range nb, gs (k + 1 - 1) i p * gs (k + 1 - 1) (k + 1 - 1) q * ov p q) / ∑ p ∈ range nb, ∑ q ∈ range nb, gs (k + 1 - 1) (k + 1 - 1) p * gs (k + 1 - 1) (k + 1 - 1) q * ov p q) * gs (k + 1 - 1) (k + 1 - 1) r = … -/ rfl
  rw [this,ipl]
  --> ⊢ ip (gs k i) (gs j j) - ip (gs k i) (gs k k) / nm k * ip (gs k k) (gs j j) = 0
  by_cases e : j=k
  --> e : j = k
  · subst e; /-> H : ∀ (i j_1 : ℕ), i < 7 → j ≤ i → j_1 < j → ip (gs j i) (gs j_1 j_1) = 0;  b : j + 1 ≤ i;  c : j < j + 1;  this : gs (j + 1) i = fun r => gs j i r - ip (gs j i) (gs j j) / nm j * gs j j r  ⊢ ip (gs j i) (gs j j) - ip (gs j i) (gs j j) / nm j * ip (gs j j) (gs j j) = 0 -/ exact sub_eq_zero.2 (div_mul_cancel₀ _ (F.n j (by omega)).ne').symm
  --> e : ¬j = k
  · rw [H i j a (by omega) (by omega),H k j (by omega) le_rfl (by omega)]; /-> ⊢ 0 - ip (gs k i) (gs k k) / nm k * 0 = 0 -/ simp
def Pc (p q) := mid (wd p) (wd q) (Ce p) (Ce q)
lemma UF.p (F : UF) {p q} (a : p∈range nb) (b : q∈range nb) : 0<pw p q := by
 have := F.w p (mem_range.1 a); have := F.w q (mem_range.1 b); unfold pw; /-> this✝ : 0 < wd p;  this : 0 < wd q  ⊢ 0 < wd p * wd q / (wd p + wd q) -/ positivity
lemma UF.g (F : UF) {p q} (a : p∈range nb) (b : q∈range nb) (i j x) : dm i j p q*G (pw p q) (Pc p q) x=(co i p*G (wd p) (Ce p) x)*(co j q*G (wd q) (Ce q) x) := by
 rw [mul_mul_mul_comm,GG (F.w p (mem_range.1 a)) (F.w q (mem_range.1 b)),dm,ovG,mul_assoc]; /-> ⊢ co i p * co j q * (G (wd p + wd q) (Ce q) (Ce p) * G (pw p q) (Pc p q) x) = co i p * co j q * (G (wd p + wd q) (Ce q) (Ce p) * G (wd p * wd q / (wd p + wd q)) (mid (wd p) (wd q) (Ce p) (Ce q)) x) -/ rfl
lemma oo (F : UF) (i j x) : orb i x*orb j x=∑ p ∈ range nb, ∑ q ∈ range nb, dm i j p q*G (pw p q) (Pc p q) x := by
 rw [orb,orb,sum_mul_sum]; /-> ⊢ ∑ i_1 ∈ range nb, ∑ j_1 ∈ range nb, co i i_1 * G (wd i_1) (Ce i_1) x * (co j j_1 * G (wd j_1) (Ce j_1) x) = … -/ exact sum_congr rfl fun p a => sum_congr rfl fun q b => (F.g a b ..).symm
lemma oS (F : UF) {i j} (a : i<7) (b : j<7) : HI (fun x => orb i x*orb j x) (if i=j then 1 else 0) := by
 refine (HI.sum _ fun p a => HI.sum _ fun q b => (Gi (F.p a b) (Pc p q)).mul (dm i j p q)).c (oo F i j) ?_
 --> ⊢ (if i = j then 1 else 0) = ∑ i_1 ∈ range nb, ∑ i_2 ∈ range nb, dm i j i_1 i_2 * 1
 trans ip (gs i i) (gs j j)/(√(nm i)*√(nm j))
 --> ⊢ (if i = j then 1 else 0) = ip (gs i i) (gs j j) / (√(nm i) * √(nm j))
 · rcases lt_trichotomy i j with h|h|h
   --> h : i < j
   · rw [ips,gso F j j i b le_rfl h]; /-> ⊢ (if i = j then 1 else 0) = 0 / (√(nm i) * √(nm j)) -/ simp [h.ne]
   --> h : i = j
   · subst h; rw [if_pos rfl,mul_self_sqrt (F.n i a).le]; /-> b : i < 7  ⊢ 1 = ip (gs i i) (gs i i) / nm i -/ exact (div_self (F.n i a).ne').symm
   --> h : j < i
   · rw [gso F i i j a le_rfl h]; simp [h.ne']
 --> ⊢ ip (gs i i) (gs j j) / (√(nm i) * √(nm j)) = ∑ i_1 ∈ range nb, ∑ i_2 ∈ range nb, dm i j i_1 i_2 * 1
 · simp only [ip,sum_div,dm,co]; congr! 2; /-> a✝¹ : x✝¹ ∈ range nb;  a✝ : x✝ ∈ range nb  ⊢ gs i i x✝¹ * gs j j x✝ * ov x✝¹ x✝ / (√(nm i) * √(nm j)) = gs i i x✝¹ / √(nm i) * (gs j j x✝ / √(nm j)) * ov x✝¹ x✝ * 1 -/ ring
lemma oN (F : UF) (i n) : HI (fun x => orb i x*orb i x*(1/‖x-P n‖)) (nu i n) := by
 refine (HI.sum _ fun p a => HI.sum _ fun q b => (GC (F.p a b) (Pc p q) (P n)).mul (dm i i p q)).c (fun x => ?_) ?_
 --> x : Space
 --> ⊢ orb i x * orb i x * (1 / ‖x - P n‖) = ∑ i_1 ∈ range nb, ∑ i_2 ∈ range nb, dm i i i_1 i_2 * (G (pw i_1 i_2) (Pc i_1 i_2) x * (1 / ‖x - P n‖))
 rw [oo F]; /-> ⊢ (∑ p ∈ range nb, ∑ q ∈ range nb, dm i i p q * G (pw p q) (Pc p q) x) * (1 / ‖x - P n‖) = … -/ simp only [sum_mul,mul_assoc]
 --> ⊢ nu i n = ∑ i_1 ∈ range nb, ∑ i_2 ∈ range nb, dm i i i_1 i_2 * U (pw i_1 i_2) (Pc i_1 i_2) (P n)
 simp only [nu,U,ns,sum_range (n:=3)]; /-> ⊢ ∑ x ∈ range nb, ∑ x_1 ∈ range nb, dm i i x x_1 * uu (pw x x_1) (∑ i, (pc x x_1 ↑i - po n ↑i) ^ 2) = ∑ x ∈ range nb, ∑ x_1 ∈ range nb, dm i i x x_1 * uu (pw x x_1) (∑ x_2, ((Pc x x_1).ofLp x_2 - (P n).ofLp x_2) ^ 2) -/ rfl
lemma oK (F : UF) (i k) : HI (fun x => dor i k x*dor i k x) (ki i k) := by
 refine (HI.sum _ fun p a => HI.sum _ fun q b => (Gm (F.p a b) (Pc p q) k (ce p k) (ce q k)).mul (dm i i p q*(4/(wd p*wd q)))).c (fun x => ?_) rfl
 --> x : Space
 --> ⊢ dor i k x * dor i k x = ∑ i_1 ∈ range nb, ∑ i_2 ∈ range nb, dm i i i_1 i_2 * (4 / (wd i_1 * wd i_2)) * (G (pw i_1 i_2) (Pc i_1 i_2) x * ((x.ofLp k - ce i_1 ↑k) * (x.ofLp k - ce i_2 ↑k)))
 rw [dor,sum_mul_sum]; refine sum_congr rfl fun p a => sum_congr rfl fun q b => ?_
 --> p : ℕ;  a : p ∈ range nb;  q : ℕ;  b : q ∈ range nb
 --> ⊢ co i p * (G (wd p) (Ce p) x * (-2 * (x.ofLp k - ce p ↑k) / wd p)) * (co i q * (G (wd q) (Ce q) x * (-2 * (x.ofLp k - ce q ↑k) / wd q))) = dm i i p q * (4 / (wd p * wd q)) * (G (pw p q) (Pc p q) x * ((x.ofLp k - ce p ↑k) * (x.ofLp k - ce q ↑k)))
 linear_combination -(4/(wd p*wd q)*((x k-ce p k)*(x k-ce q k)))*F.g a b i i x
lemma oKi (F : UF) (i j k) : Integrable (fun x => dor i k x*dor j k x) := by
 refine ((HI.sum _ fun p a => HI.sum _ fun q b => (Gm (F.p a b) (Pc p q) k (ce p k) (ce q k)).mul (dm i j p q*(4/(wd p*wd q)))).c (fun x => ?_) rfl).1
 --> x : Space
 --> ⊢ dor i k x * dor j k x = ∑ i_1 ∈ range nb, ∑ i_2 ∈ range nb, dm i j i_1 i_2 * (4 / (wd i_1 * wd i_2)) * (G (pw i_1 i_2) (Pc i_1 i_2) x * ((x.ofLp k - ce i_1 ↑k) * (x.ofLp k - ce i_2 ↑k)))
 rw [dor,dor,sum_mul_sum]; refine sum_congr rfl fun p a => sum_congr rfl fun q b => ?_
 --> p : ℕ;  a : p ∈ range nb;  q : ℕ;  b : q ∈ range nb
 --> ⊢ co i p * (G (wd p) (Ce p) x * (-2 * (x.ofLp k - ce p ↑k) / wd p)) * (co j q * (G (wd q) (Ce q) x * (-2 * (x.ofLp k - ce q ↑k) / wd q))) = dm i j p q * (4 / (wd p * wd q)) * (G (pw p q) (Pc p q) x * ((x.ofLp k - ce p ↑k) * (x.ofLp k - ce q ↑k)))
 linear_combination -(4/(wd p*wd q)*((x k-ce p k)*(x k-ce q k)))*F.g a b i j x
lemma oNi (F : UF) (i j n) : Integrable (fun x => orb i x*orb j x*(1/‖x-P n‖)) := by
 refine ((HI.sum _ fun p a => HI.sum _ fun q b => (GC (F.p a b) (Pc p q) (P n)).mul (dm i j p q)).c (fun x => ?_) rfl).1
 --> x : Space
 --> ⊢ orb i x * orb j x * (1 / ‖x - P n‖) = ∑ i_1 ∈ range nb, ∑ i_2 ∈ range nb, dm i j i_1 i_2 * (G (pw i_1 i_2) (Pc i_1 i_2) x * (1 / ‖x - P n‖))
 rw [oo F]; /-> ⊢ (∑ p ∈ range nb, ∑ q ∈ range nb, dm i j p q * G (pw p q) (Pc p q) x) * (1 / ‖x - P n‖) = … -/ simp only [sum_mul,mul_assoc]
lemma oT (F : UF) (i j k l) : HI (fun z : Space×Space => orb i z.1*orb j z.1*(orb k z.2*orb l z.2*(1/‖z.2-z.1‖))) (tw i j k l) := by
 refine (HI.sum _ fun r c => HI.sum _ fun s d => (HI.sum _ fun p a => HI.sum _ fun q b => (ERI (F.p a b) (F.p c d) (Pc p q) (Pc r s)).mul (dm i j p q)).mul (dm k l r s)).c (fun x => ?_) ?_
 --> x : Space × Space
 --> ⊢ orb i x.1 * orb j x.1 * (orb k x.2 * orb l x.2 * (1 / ‖x.2 - x.1‖)) = ∑ i_1 ∈ range nb, ∑ i_2 ∈ range nb, dm k l i_1 i_2 * ∑ i_3 ∈ range nb, ∑ i_4 ∈ range nb, dm i j i_3 i_4 * (G (pw i_3 i_4) (Pc i_3 i_4) x.1 * (G (pw i_1 i_2) (Pc i_1 i_2) x.2 * (1 / ‖x.2 - x.1‖)))
 · rw [mul_comm,oo F k l]; simp only [sum_mul]; rw [oo F]; simp only [mul_sum]
   --> ⊢ ∑ x_1 ∈ range nb, ∑ x_2 ∈ range nb, ∑ x_3 ∈ range nb, ∑ i_1 ∈ range nb, dm k l x_1 x_2 * G (pw x_1 x_2) (Pc x_1 x_2) x.2 * (1 / ‖x.2 - x.1‖) * (dm i j x_3 i_1 * G (pw x_3 i_1) (Pc x_3 i_1) x.1) = ∑ x_1 ∈ range nb, ∑ x_2 ∈ range nb, ∑ x_3 ∈ range nb, ∑ i_1 ∈ range nb, dm k l x_1 x_2 * (dm i j x_3 i_1 * (G (pw x_3 i_1) (Pc x_3 i_1) x.1 * (G (pw x_1 x_2) (Pc x_1 x_2) x.2 * (1 / ‖x.2 - x.1‖))))
   iterate 4 refine sum_congr rfl fun _ _ => ?_
   --> x✝⁶ : x✝⁷ ∈ range nb;  x✝⁴ : x✝⁵ ∈ range nb;  x✝² : x✝³ ∈ range nb;  x✝ : x✝¹ ∈ range nb
   --> ⊢ dm k l x✝⁷ x✝⁵ * G (pw x✝⁷ x✝⁵) (Pc x✝⁷ x✝⁵) x.2 * (1 / ‖x.2 - x.1‖) * (dm i j x✝³ x✝¹ * G (pw x✝³ x✝¹) (Pc x✝³ x✝¹) x.1) = dm k l x✝⁷ x✝⁵ * (dm i j x✝³ x✝¹ * (G (pw x✝³ x✝¹) (Pc x✝³ x✝¹) x.1 * (G (pw x✝⁷ x✝⁵) (Pc x✝⁷ x✝⁵) x.2 * (1 / ‖x.2 - x.1‖))))
   ring
 --> ⊢ tw i j k l = ∑ i_1 ∈ range nb, ∑ i_2 ∈ range nb, dm k l i_1 i_2 * ∑ i_3 ∈ range nb, ∑ i_4 ∈ range nb, dm i j i_3 i_4 * U (pw i_3 i_4 + pw i_1 i_2) (Pc i_3 i_4) (Pc i_1 i_2)
 simp only [tw,er,U,ns,sum_range (n:=3)]; /-> ⊢ ∑ x ∈ range nb, ∑ x_1 ∈ range nb, dm k l x x_1 * ∑ x_2 ∈ range nb, ∑ x_3 ∈ range nb, dm i j x_2 x_3 * uu (pw x_2 x_3 + pw x x_1) (∑ i, (pc x_2 x_3 ↑i - pc x x_1 ↑i) ^ 2) = ∑ x ∈ range nb, ∑ x_1 ∈ range nb, dm k l x x_1 * ∑ x_2 ∈ range nb, ∑ x_3 ∈ range nb, dm i j x_2 x_3 * uu (pw x_2 x_3 + pw x x_1) (∑ x_4, ((Pc x_2 x_3).ofLp x_4 - (Pc x x_1).ofLp x_4) ^ 2) -/ rfl
@[fun_prop] lemma osm (i) : ContDiff ℝ (⊤:ℕ∞) (orb i) := by
 unfold orb G g1; simp only [Fin.prod_univ_three]; /-> ⊢ ContDiff ℝ ↑⊤ fun x => ∑ x_1 ∈ range nb, co i x_1 * (rexp (-(x.ofLp 0 - (Ce x_1).ofLp 0) ^ 2 / wd x_1) / √(π * wd x_1) * (rexp (-(x.ofLp 1 - (Ce x_1).ofLp 1) ^ 2 / wd x_1) / √(π * wd x_1)) * (rexp (-(x.ofLp 2 - (Ce x_1).ofLp 2) ^ 2 / wd x_1) / √(π * wd x_1))) -/ fun_prop
lemma od (i k x) : HasDerivAt (fun t : ℝ => orb i (x+t•EuclideanSpace.single k 1)) (dor i k x) 0 := by
 refine HasDerivAt.fun_sum fun p _ => HasDerivAt.const_mul _ ?_
 --> p : ℕ;  x✝ : p ∈ range nb
 --> ⊢ HasDerivAt (fun t => G (wd p) (Ce p) (x + t • EuclideanSpace.single k 1)) (G (wd p) (Ce p) x * (-2 * (x.ofLp k - ce p ↑k) / wd p)) 0
 simp only [Ge]
 --> ⊢ HasDerivAt (fun t => rexp (-‖x + t • EuclideanSpace.single k 1 - Ce p‖ ^ 2 / wd p) / √(π * wd p) ^ 3) (rexp (-‖x - Ce p‖ ^ 2 / wd p) / √(π * wd p) ^ 3 * (-2 * (x.ofLp k - ce p ↑k) / wd p)) 0
 refine (((nd x (Ce p) k).fun_neg.div_const _).exp.div_const _).congr_deriv ?_
 --> ⊢ rexp (-‖x + 0 • EuclideanSpace.single k 1 - Ce p‖ ^ 2 / wd p) * (-(2 * (x.ofLp k - (Ce p).ofLp k)) / wd p) / √(π * wd p) ^ 3 = … * (-2 * (x.ofLp k - ce p ↑k) / wd p)
 simp only [zero_smul,add_zero,Ce]; /-> ⊢ rexp (-‖x - WithLp.toLp 2 fun k => ce p ↑k‖ ^ 2 / wd p) * (-(2 * (x.ofLp k - ce p ↑k)) / wd p) / √(π * wd p) ^ 3 = rexp (-‖x - WithLp.toLp 2 fun k => ce p ↑k‖ ^ 2 / wd p) / √(π * wd p) ^ 3 * (-2 * (x.ofLp k - ce p ↑k) / wd p) -/ ring
abbrev Pm := Equiv.Perm (Fin 14)
def SG : Finset Pm := @Finset.filter _ (fun s => ∀ i, (s i).val/7=i.val/7) (Classical.decPred _) (@univ _ (Fintype.ofFinite _))
lemma mSG (s) : s∈SG ↔ ∀ i, (s i).val/7=i.val/7 := by simp only [SG,Finset.mem_filter,Finset.mem_univ,true_and]
attribute [irreducible] SG
def sg (s : Pm) : ℝ := (s.sign:ℤ)
lemma sg2 (s) : sg s*sg s=1 := by rcases Int.units_eq_one_or s.sign with h|h <;> simp [sg,h]
lemma sgs (s) {i j} (h : i≠j) : sg (s*Equiv.swap i j)= -sg s := by simp [sg,h]
lemma sws {s} (h : s∈SG) (i j : Fin 14) : s*Equiv.swap i j∈SG ↔ i.val/7=j.val/7 := by
 rw [mSG] at *; simp only [Equiv.Perm.mul_apply,h]
 --> h : ∀ (i : Fin 14), ↑(s i) / 7 = ↑i / 7
 --> ⊢ (∀ (i_1 : Fin 14), ↑((Equiv.swap i j) i_1) / 7 = ↑i_1 / 7) ↔ ↑i / 7 = ↑j / 7
 refine ⟨fun k => by simpa using k j,fun e k => ?_⟩
 --> e : ↑i / 7 = ↑j / 7;  k : Fin 14  ⊢ ↑((Equiv.swap i j) k) / 7 = ↑k / 7
 rw [Equiv.swap_apply_def]; /-> ⊢ ↑(if k = i then j else if k = j then i else k) / 7 = ↑k / 7 -/ split_ifs <;> subst_vars <;> omega
lemma pe1 {s t : Pm} (i) (h : ∀ l, l≠i → s l=t l) : t=s := by
 have := h (t.symm (s i)); apply Equiv.ext; intro l
 have a := t.apply_symm_apply (s i); have b := s.injective
 grind
lemma pe2 {s t : Pm} (i j) (h : ∀ l, l≠i → l≠j → s l=t l) : t=s ∨ t=s*Equiv.swap i j := by
 by_cases e : s j=t j
 · exact .inl (pe1 i (by grind))
 · have : s i=t j := by
    obtain ⟨k,a⟩ := s.surjective (t j)
    have := h k; have b := t.injective; grind
   refine .inr (pe1 i fun l n => ?_)
   simp only [Equiv.Perm.mul_apply,Equiv.swap_apply_def]; grind
def tm (s : Pm) (x : X) := ∏ l, orb ((s l).val%7) (x l)
def psi (x : X) := ∑ s ∈ SG, sg s*tm s x
lemma psm : ContDiff ℝ (⊤:ℕ∞) psi := ContDiff.sum fun s _ => contDiff_const.mul (contDiff_prod fun l _ => by fun_prop)
lemma ppa : Pauli 7 psi := by
 intro i j n e x
 --> i j : Fin 14;  n : i ≠ j;  e : ↑i < 7 ↔ ↑j < 7;  x : Fin 14 → Space
 --> ⊢ psi (x ∘ ⇑(Equiv.swap i j)) = -psi x
 have e : i.val/7=j.val/7 := by omega
 rw [psi,psi,←sum_neg_distrib]
 --> ⊢ ∑ s ∈ SG, sg s * tm s (x ∘ ⇑(Equiv.swap i j)) = ∑ x_1 ∈ SG, -(sg x_1 * tm x_1 x)
 refine sum_nbij' (·*Equiv.swap i j) (·*Equiv.swap i j) (fun s h => (sws h i j).2 e) (fun s h => (sws h i j).2 e) (by simp) (by simp) fun s _ => ?_
 --> s : Pm;  x✝ : s ∈ SG
 --> ⊢ sg s * tm s (x ∘ ⇑(Equiv.swap i j)) = -(sg (s * Equiv.swap i j) * tm (s * Equiv.swap i j) x)
 rw [sgs s n,tm,←Equiv.prod_comp (Equiv.swap i j)]; /-> ⊢ sg s * ∏ i_1, orb (↑(s ((Equiv.swap i j) i_1)) % 7) ((x ∘ ⇑(Equiv.swap i j)) ((Equiv.swap i j) i_1)) = -(-sg s * tm (s * Equiv.swap i j) x) -/ simp [tm]
lemma oD (F : UF) {s t} (a : s∈SG) (b : t∈SG) (l) : HI (fun x => orb ((s l).val%7) x*orb ((t l).val%7) x) (if s l=t l then 1 else 0) := by
 refine (oS F (by omega) (by omega)).c (fun _ => rfl) (if_congr ?_ rfl rfl)
 --> ⊢ s l = t l ↔ ↑(s l) % 7 = ↑(t l) % 7
 have := (mSG s).1 a l; have := (mSG t).1 b l; /-> this✝ : ↑(s l) / 7 = ↑l / 7;  this : ↑(t l) / 7 = ↑l / 7 -/ omega
lemma quad {f : Pm → X → ℝ} {W : X → ℝ} {b : Pm → Pm → ℝ} (h : ∀ s∈SG, ∀ t∈SG, HI (fun x => f s x*f t x*W x) (b s t)) : HI (fun x => (∑ s∈SG, sg s*f s x)^2*W x) (∑ s∈SG, ∑ t∈SG, sg s*sg t*b s t) := by
 refine (HI.sum _ fun s a => HI.sum _ fun t b => (h s a t b).mul (sg s*sg t)).c (fun x => ?_) rfl
 --> x : X
 --> ⊢ (∑ s ∈ SG, sg s * f s x) ^ 2 * W x = ∑ i ∈ SG, ∑ i_1 ∈ SG, sg i * sg i_1 * (f i x * f i_1 x * W x)
 rw [sq,sum_mul_sum]; simp only [sum_mul]; congr! 2; /-> x✝¹ : Pm;  a✝¹ : x✝¹ ∈ SG;  x✝ : Pm;  a✝ : x✝ ∈ SG  ⊢ sg x✝¹ * f x✝¹ x * (sg x✝ * f x✝ x) * W x = sg x✝¹ * sg x✝ * (f x✝¹ x * f x✝ x * W x) -/ ring
lemma dg {s} (a : s∈SG) (i) (b : Pm → ℝ) : ∑ t∈SG, sg s*sg t*(b t*∏ l, if l=i then 1 else if s l=t l then 1 else 0)=b s := by
 rw [sum_eq_single_of_mem s a]; /-> ⊢ sg s * sg s * (b s * ∏ l, if l = i then 1 else if s l = s l then 1 else 0) = b s -/ simp [sg2]
 --> ⊢ ∀ b_1 ∈ SG, b_1 ≠ s → sg s * sg b_1 * (b b_1 * ∏ l, if l = i then 1 else if s l = b_1 l then 1 else 0) = 0
 intro t _ n
 --> t : Pm;  a✝ : t ∈ SG;  n : t ≠ s
 --> ⊢ sg s * sg t * (b t * ∏ l, if l = i then 1 else if s l = t l then 1 else 0) = 0
 have := mt (pe1 (s:=s) (t:=t) i) n; push Not at this
 --> this : ∃ l, l ≠ i ∧ s l ≠ t l
 obtain ⟨l,c,d⟩ := this
 --> l : Fin 14;  c : l ≠ i;  d : s l ≠ t l
 rw [prod_eq_zero (mem_univ l) (by simp [c,d])]; /-> ⊢ sg s * sg t * (b t * 0) = 0 -/ simp
lemma pS (F : UF) : HI (fun x => psi x^2) SG.card := by
 have := quad (f:=tm) (W:=fun _ => 1) fun s a t b => (one (oD F a b) 0 (W:=fun _ => 1) ((oD F a b 0).c (fun _ => mul_one _) rfl)).c (fun x => by simp only [tm,prod_mul_distrib]) rfl
 --> this : HI (fun x => (∑ s ∈ SG, sg s * tm s x) ^ 2 * 1) (∑ s ∈ SG, ∑ t ∈ SG, sg s * sg t * ((if s 0 = t 0 then 1 else 0) * ∏ i, if i = 0 then 1 else if s i = t i then 1 else 0))
 refine this.c (by simp [psi]) ?_
 --> ⊢ ↑(#SG) = ∑ s ∈ SG, ∑ t ∈ SG, sg s * sg t * ((if s 0 = t 0 then 1 else 0) * ∏ i, if i = 0 then 1 else if s i = t i then 1 else 0)
 rw [sum_congr rfl fun s a => dg a _ _]; /-> ⊢ ↑(#SG) = ∑ s ∈ SG, if s 0 = s 0 then 1 else 0 -/ simp
lemma avg (f : Fin 14 → ℝ) : ∑ i, ∑ s∈SG, f (s i)=SG.card*∑ i, f i := by
 rw [sum_comm]; /-> ⊢ ∑ y ∈ SG, ∑ x, f (y x) = ↑(#SG) * ∑ i, f i -/ simp [Equiv.sum_comp]
lemma pN (F : UF) (n) : HI (fun x => psi x^2*∑ i, 1/‖x i-P n‖) (SG.card*∑ i∈range 14, nu (i%7) n) := by
 rw [sum_range,←avg]; simp only [mul_sum]; refine HI.sum _ fun i _ => ?_
 --> i : Fin 14;  x✝ : i ∈ univ
 --> ⊢ HI (fun x => psi x ^ 2 * (1 / ‖x i - P n‖)) (∑ s ∈ SG, nu (↑(s i) % 7) n)
 have := quad (f:=tm) (W:=fun x => 1/‖x i-P n‖) fun s a t b => (one (oD F a b) i (HI.of (oNi F _ _ n))).c (fun x => by simp only [tm,prod_mul_distrib]) rfl
 --> this : HI (fun x => (∑ s ∈ SG, sg s * tm s x) ^ 2 * (1 / ‖x i - P n‖)) (∑ s ∈ SG, ∑ t ∈ SG, sg s * sg t * ((∫ (x : Space), orb (↑(s i) % 7) x * orb (↑(t i) % 7) x * (1 / ‖x - P n‖)) * ∏ i_1, if i_1 = i then 1 else if s i_1 = t i_1 then 1 else 0))
 refine this.c (fun _ => rfl) (sum_congr rfl fun s a => ?_)
 --> s : Pm;  a : s ∈ SG
 --> ⊢ nu (↑(s i) % 7) n = ∑ t ∈ SG, sg s * sg t * ((∫ (x : Space), orb (↑(s i) % 7) x * orb (↑(t i) % 7) x * (1 / ‖x - P n‖)) * ∏ i_1, if i_1 = i then 1 else if s i_1 = t i_1 then 1 else 0)
 rw [dg a,(oN F _ _).2]
def dt (i : Fin 14) (k) (s : Pm) (x : X) := ∏ l, if l=i then dor ((s l).val%7) k (x l) else orb ((s l).val%7) (x l)
lemma pd (i k x) : fderiv ℝ psi x (dir i k)=∑ s∈SG, sg s*dt i k s x := by
 refine line (psm.differentiable (by simp)) (HasDerivAt.fun_sum fun s _ => HasDerivAt.const_mul _ ?_)
 --> s : Pm;  x✝ : s ∈ SG  ⊢ HasDerivAt (fun t => tm s (x + t • dir i k)) (dt i k s x) 0
 have e (t : ℝ) : tm s (x+t•dir i k)=orb ((s i).val%7) (x i+t•EuclideanSpace.single k 1)*∏ l∈univ.erase i, orb ((s l).val%7) (x l) := by
  rw [tm,←mul_prod_erase _ _ (mem_univ i)]
  --> ⊢ orb (↑(s i) % 7) ((x + t • dir i k) i) * ∏ x_1 ∈ univ.erase i, orb (↑(s x_1) % 7) ((x + t • dir i k) x_1) = …
  exact congrArg₂ _ (by simp [dir]) (prod_congr rfl fun l h => by simp [dir,ne_of_mem_erase h])
 simp only [e]; refine ((od _ k _).mul_const _).congr_deriv ?_
 --> ⊢ dor (↑(s i) % 7) k (x i) * ∏ l ∈ univ.erase i, orb (↑(s l) % 7) (x l) = dt i k s x
 rw [dt,←mul_prod_erase _ _ (mem_univ i)]
 --> ⊢ … = (if i = i then dor (↑(s i) % 7) k (x i) else orb (↑(s i) % 7) (x i)) * ∏ x_1 ∈ univ.erase i, if x_1 = i then dor (↑(s x_1) % 7) k (x x_1) else orb (↑(s x_1) % 7) (x x_1)
 exact congrArg₂ _ (by simp) (prod_congr rfl fun l h => by simp [ne_of_mem_erase h])
lemma pK (F : UF) (k) : HI (fun x => ∑ i, fderiv ℝ psi x (dir i k)^2) (SG.card*∑ i∈range 14, ki (i%7) k) := by
 rw [sum_range,←avg]; refine HI.sum _ fun i _ => ?_
 --> i : Fin 14;  x✝ : i ∈ univ
 --> ⊢ HI (fun x => (fderiv ℝ psi x) (dir i k) ^ 2) (∑ s ∈ SG, ki (↑(s i) % 7) ↑k)
 have := quad (f:=dt i k) (W:=fun _ => 1) (b:=fun s t => (∫ x, dor ((s i).val%7) k x*dor ((t i).val%7) k x)*∏ l, if l=i then 1 else if s l=t l then 1 else 0) fun s a t b => by
  --> s : Pm;  a : s ∈ SG;  t : Pm;  b : t ∈ SG
  --> ⊢ HI (fun x => dt i k s x * dt i k t x * 1) ((∫ (x : Space), dor (↑(s i) % 7) k x * dor (↑(t i) % 7) k x) * ∏ l, if l = i then 1 else if s l = t l then 1 else 0)
  have this (l) : HI (fun x => (if l=i then dor ((s l).val%7) k x else orb ((s l).val%7) x)*(if l=i then dor ((t l).val%7) k x else orb ((t l).val%7) x)) ((if l=i then ∫ x, dor ((s l).val%7) k x*dor ((t l).val%7) k x else 1)*(if l=i then 1 else if s l=t l then 1 else 0)) := by
   by_cases e : l=i
   --> e : l = i
   · simp only [if_pos e,mul_one]; /-> ⊢ HI (fun x => …) (∫ (x : Space), dor (↑(s l) % 7) k x * dor (↑(t l) % 7) k x) -/ exact .of (oKi F ..)
   --> e : ¬l = i
   · simp only [if_neg e,one_mul]; /-> ⊢ HI (fun x => orb (↑(s l) % 7) x * orb (↑(t l) % 7) x) (if s l = t l then 1 else 0) -/ exact oD F a b l
  exact (HI.pi this).c (fun x => by simp only [dt,prod_mul_distrib,mul_one]) (by rw [prod_mul_distrib]; /-> ⊢ … = (∏ x, if x = i then ∫ (x_1 : Space), dor (↑(s x) % 7) k x_1 * dor (↑(t x) % 7) k x_1 else 1) * ∏ x, if x = i then 1 else if s x = t x then 1 else 0 -/ simp)
 --> this : HI (fun x => (∑ s ∈ SG, sg s * dt i k s x) ^ 2 * 1) (∑ s ∈ SG, ∑ t ∈ SG, sg s * sg t * ((∫ (x : Space), dor (↑(s i) % 7) k x * dor (↑(t i) % 7) k x) * ∏ l, if l = i then 1 else if s l = t l then 1 else 0))
 refine this.c (by simp [pd]) (sum_congr rfl fun s a => ?_)
 --> s : Pm;  a : s ∈ SG
 --> ⊢ ki (↑(s i) % 7) ↑k = ∑ t ∈ SG, sg s * sg t * ((∫ (x : Space), dor (↑(s i) % 7) k x * dor (↑(t i) % 7) k x) * ∏ l, if l = i then 1 else if s l = t l then 1 else 0)
 rw [dg a,(oK F _ _).2]
lemma pT1 (F : UF) (i j) : HI (fun x => psi x^2*(1/‖x j-x i‖)) (∑ s∈SG, jk (s i) (s j)) := by
 by_cases n : i=j
 --> n : i = j
 · simp [n,jk,HI]
 --> n : ¬i = j
 have := quad (f:=tm) (W:=fun x => 1/‖x j-x i‖) fun s a t b => (two (oD F a b) (fun _ => ((osm _).mul (osm _)).continuous.measurable) i j (Ne.symm n) (oT F ..)).c (fun x => by simp only [tm,prod_mul_distrib]) rfl
 --> this : HI (fun x => (∑ s ∈ SG, sg s * tm s x) ^ 2 * (1 / ‖x j - x i‖)) (∑ s ∈ SG, ∑ t ∈ SG, sg s * sg t * (tw (↑(s i) % 7) (↑(t i) % 7) (↑(s j) % 7) (↑(t j) % 7) * ∏ l, if l = i ∨ l = j then 1 else if s l = t l then 1 else 0))
 refine this.c (fun _ => rfl) (sum_congr rfl fun s a => ?_)
 --> s : Pm;  a : s ∈ SG
 --> ⊢ jk ↑(s i) ↑(s j) = ∑ t ∈ SG, sg s * sg t * (tw (↑(s i) % 7) (↑(t i) % 7) (↑(s j) % 7) (↑(t j) % 7) * ∏ l, if l = i ∨ l = j then 1 else if s l = t l then 1 else 0)
 have ne : s*Equiv.swap i j≠s := by simpa using n
 have e : (∏ l, if l=i ∨ l=j then (1:ℝ) else if s l=(s*Equiv.swap i j) l then 1 else 0)=1 := prod_eq_one fun l _ => by
  --> l : Fin 14;  x✝ : l ∈ univ
  --> ⊢ (if l = i ∨ l = j then 1 else if s l = (s * Equiv.swap i j) l then 1 else 0) = 1
  simp only [Equiv.Perm.mul_apply,Equiv.swap_apply_def]; clear this; /-> ⊢ (if l = i ∨ l = j then 1 else if s l = s (if l = i then j else if l = j then i else l) then 1 else 0) = 1 -/ grind
 rw [←add_sum_erase _ _ a,sum_eq_ite (s*Equiv.swap i j)]
 --> ⊢ jk ↑(s i) ↑(s j) = sg s * sg s * (tw (↑(s i) % 7) (↑(s i) % 7) (↑(s j) % 7) (↑(s j) % 7) * ∏ l, if l = i ∨ l = j then 1 else if s l = s l then 1 else 0) + if s * Equiv.swap i j ∈ SG.erase s then sg s * sg (s * Equiv.swap i j) * (tw (↑(s i) % 7) (↑((s * Equiv.swap i j) i) % 7) (↑(s j) % 7) (↑((s * Equiv.swap i j) j) % 7) * ∏ l, if l = i ∨ l = j then 1 else if s l = (s * Equiv.swap i j) l then 1 else 0) else 0
 · rw [e,sgs s n]; simp [jk,Fin.val_inj,n,sg2,sws a,(mSG s).1 a]; /-> ⊢ (… - if ↑i / 7 = ↑j / 7 then tw (↑(s i) % 7) (↑(s j) % 7) (↑(s j) % 7) (↑(s i) % 7) else 0) = tw (↑(s i) % 7) (↑(s i) % 7) (↑(s j) % 7) (↑(s j) % 7) + if ↑i / 7 = ↑j / 7 then -tw (↑(s i) % 7) (↑(s j) % 7) (↑(s j) % 7) (↑(s i) % 7) else 0 -/ split_ifs <;> ring
 --> ⊢ ∀ b ∈ SG.erase s, b ≠ s * Equiv.swap i j → sg s * sg b * (tw (↑(s i) % 7) (↑(b i) % 7) (↑(s j) % 7) (↑(b j) % 7) * ∏ l, if l = i ∨ l = j then 1 else if s l = b l then 1 else 0) = 0
 · intro t m k
   --> t : Pm;  m : t ∈ SG.erase s;  k : t ≠ s * Equiv.swap i j
   --> ⊢ sg s * sg t * (tw (↑(s i) % 7) (↑(t i) % 7) (↑(s j) % 7) (↑(t j) % 7) * ∏ l, if l = i ∨ l = j then 1 else if s l = t l then 1 else 0) = 0
   have := mt (pe2 (s:=s) (t:=t) i j) (not_or.2 ⟨ne_of_mem_erase m,k⟩); push Not at this
   --> this : ∃ l, l ≠ i ∧ l ≠ j ∧ s l ≠ t l
   obtain ⟨l,c,d,f⟩ := this
   --> this : HI (fun x => (∑ s ∈ SG, sg s * tm s x) ^ 2 * (1 / ‖x j - x i‖)) (∑ s ∈ SG, ∑ t ∈ SG, sg s * sg t * (tw (↑(s i) % 7) (↑(t i) % 7) (↑(s j) % 7) (↑(t j) % 7) * ∏ l, if l = i ∨ l = j then 1 else if s l = t l then 1 else 0))
   --> l : Fin 14;  c : l ≠ i;  d : l ≠ j;  f : s l ≠ t l
   rw [prod_eq_zero (mem_univ l) (by simp [c,d,f])]; /-> ⊢ sg s * sg t * (tw (↑(s i) % 7) (↑(t i) % 7) (↑(s j) % 7) (↑(t j) % 7) * 0) = 0 -/ simp
lemma pT (F : UF) : HI (fun x => psi x^2*∑ i, ∑ j, 1/‖x j-x i‖) (SG.card*∑ i∈range 14, ∑ j∈range 14, jk i j) := by
 rw [sum_range,←avg]
 --> ⊢ HI (fun x => psi x ^ 2 * ∑ i, ∑ j, 1 / ‖x j - x i‖) (∑ i, ∑ s ∈ SG, ∑ j ∈ range 14, jk (↑(s i)) j)
 refine (HI.sum univ fun i _ => HI.sum univ fun j _ => pT1 F i j).c (fun _ => by simp only [mul_sum]) (sum_congr rfl fun i _ => ?_)
 --> i : Fin 14;  x✝ : i ∈ univ
 --> ⊢ ∑ s ∈ SG, ∑ j ∈ range 14, jk (↑(s i)) j = ∑ i_1, ∑ s ∈ SG, jk ↑(s i) ↑(s i_1)
 rw [sum_comm (s:=univ)]; refine sum_congr rfl fun s _ => ?_
 --> s : Pm;  x✝ : s ∈ SG  ⊢ ∑ j ∈ range 14, jk (↑(s i)) j = ∑ x, jk ↑(s i) ↑(s x)
 rw [sum_range]; /-> ⊢ ∑ i_1, jk ↑(s i) ↑i_1 = ∑ x, jk ↑(s i) ↑(s x) -/ exact (Equiv.sum_comp s _).symm
lemma pV (F : UF) : HI (fun x => V x*psi x^2) (SG.card*(upp-(∑ k∈range 3, ∑ i∈range 14, ki (i%7) k)/2)) := by
 refine ((((pT F).div 2).sub (HI.sum (range 7) fun a _ => (pN F a).mul (zz a))).add ((pS F).mul nr)).c (fun x => ?_) ?_
 --> x : X
 --> ⊢ V x * psi x ^ 2 = (psi x ^ 2 * ∑ i, ∑ j, 1 / ‖x j - x i‖) / 2 - ∑ i ∈ range 7, zz i * (psi x ^ 2 * ∑ i_1, 1 / ‖x i_1 - P i‖) + nr * psi x ^ 2
 all_goals simp only [mul_left_comm (zz _),←mul_sum,V,upp]; ring
lemma homog {b} (H : ∀ f, M.IsState f → b≤ M.energy f) {f : X → ℝ} (s : ContDiff ℝ (⊤:ℕ∞) f) (c : HasCompactSupport f) (p : Pauli 7 f) (n : 0<∫ x, f x^2) : b≤ M.energy f/∫ x, f x^2 := …  -- left out, as it's proved elsewhere
lemma cut {w f : X → ℝ} {a} (c : Continuous w) (s : HasCompactSupport w) (h : HI f a) : ∃ J : ℝ → ℝ, Continuous J ∧ J 0=w 0*a ∧ ∀ t, HI (fun x => w (t•x)*f x) (J t) := by
 obtain ⟨C,b⟩ := s.exists_bound_of_continuous c
 --> C : ℝ;  b : ∀ (x : X), ‖w x‖ ≤ C
 have i (t : ℝ) : Integrable (fun x => w (t•x)*f x) := h.1.bdd_mul (Continuous.aestronglyMeasurable (by fun_prop)) (.of_forall fun x => b _)
 refine ⟨_,?_,?_,fun t => .of (i t)⟩
 --> ⊢ Continuous fun t => ∫ (x : X), w (t • x) * f x
 · exact continuous_of_dominated (fun t => (i t).1) (fun t => .of_forall fun x => by rw [norm_mul]; exact mul_le_mul_of_nonneg_right (b _) (norm_nonneg _)) (h.1.norm.const_mul C) (.of_forall fun x => by fun_prop)
 --> ⊢ ∫ (x : X), w (0 • x) * f x = w 0 * a
 · simp [integral_const_mul,h.2]
lemma bump : ∃ w : X → ℝ, ContDiff ℝ (⊤:ℕ∞) w ∧ HasCompactSupport w ∧ w 0=1 ∧ ∀ (s : Pm) x, w (x∘s)=w x := …  -- left out, as it's much like another proof
lemma upper (F : UF) {b} (H : ∀ f, M.IsState f → b≤ M.energy f) : b≤ upp := by
 obtain ⟨w,s,c,z,p⟩ := bump
 --> w : X → ℝ;  s : ContDiff ℝ (↑⊤) w;  c : HasCompactSupport w;  z : w 0 = 1
 --> p : ∀ (s : Pm) (x : Fin 14 → Space), w (x ∘ ⇑s) = w x
 have sc := s.continuous
 --> sc : Continuous w
 have ps := psm
 --> ps : ContDiff ℝ (↑⊤) psi
 have sd := s.continuous_fderiv (by simp)
 --> sd : Continuous (fderiv ℝ w)
 have pd := psm.continuous_fderiv (by simp)
 --> pd : Continuous (fderiv ℝ psi)
 have K := HI.sum univ fun k _ => pK F k
 --> K : HI (fun x => ∑ i, ∑ i_1, (fderiv ℝ psi x) (dir i_1 i) ^ 2) (∑ i, ↑(#SG) * ∑ i_1 ∈ range 14, ki (i_1 % 7) ↑i)
 have E : HI (fun x => kinetic M.mass psi x+V x*psi x^2) (SG.card*upp) := ((K.div 2).add (pV F)).c (fun x => by rw [MK,sum_comm]) (by rw [←mul_sum,sum_range (n:=3)]; /-> ⊢ ↑(#SG) * upp = (↑(#SG) * ∑ i, ∑ i_1 ∈ range 14, ki (i_1 % 7) ↑i) / 2 + ↑(#SG) * (upp - (∑ i, ∑ i_1 ∈ range 14, ki (i_1 % 7) ↑i) / 2) -/ ring)
 have I (i k) : Integrable (fun x => psi x*fderiv ℝ psi x (dir i k)) := by
  refine ((pS F).add (pK F k)).1.mono' (psm.continuous.mul (by fun_prop)).aestronglyMeasurable (.of_forall fun x => ?_)
  --> x : X  ⊢ ‖psi x * (fderiv ℝ psi x) (dir i k)‖ ≤ psi x ^ 2 + ∑ i, (fderiv ℝ psi x) (dir i k) ^ 2
  have := single_le_sum (fun i _ => sq_nonneg (fderiv ℝ psi x (dir i k))) (mem_univ i)
  --> this : (fderiv ℝ psi x) (dir i k) ^ 2 ≤ ∑ x_1, (fderiv ℝ psi x) (dir x_1 k) ^ 2
  rw [norm_eq_abs,abs_le]; /-> ⊢ -(psi x ^ 2 + ∑ i, (fderiv ℝ psi x) (dir i k) ^ 2) ≤ psi x * (fderiv ℝ psi x) (dir i k) ∧ psi x * (fderiv ℝ psi x) (dir i k) ≤ … -/ constructor <;> nlinarith [sq_nonneg (psi x+fderiv ℝ psi x (dir i k)),sq_nonneg (psi x-fderiv ℝ psi x (dir i k))]
 obtain ⟨N,n1,n2,n3⟩ := cut (w:=fun x => w x*w x) (by fun_prop) c.mul_left (pS F)
 --> N : ℝ → ℝ;  n1 : Continuous N;  n2 : N 0 = w 0 * w 0 * ↑(#SG)
 --> n3 : ∀ (t : ℝ), HI (fun x => w (t • x) * w (t • x) * psi x ^ 2) (N t)
 obtain ⟨A,a1,a2,a3⟩ := cut (w:=fun x => w x*w x) (by fun_prop) c.mul_left E
 --> A : ℝ → ℝ;  a1 : Continuous A;  a2 : A 0 = w 0 * w 0 * (↑(#SG) * upp)
 --> a3 : ∀ (t : ℝ), HI (fun x => w (t • x) * w (t • x) * (kinetic M.mass psi x + V x * psi x ^ 2)) (A t)
 choose B b1 b2 b3 using fun i k => cut (w:=fun x => fderiv ℝ w x (dir i k)*w x) (by fun_prop) c.mul_left (.of (I i k))
 --> B : Fin 14 → Fin 3 → ℝ → ℝ;  b1 : ∀ (i : Fin 14) (k : Fin 3), Continuous (B i k)
 --> b2 : ∀ (i : Fin 14) (k : Fin 3), B i k 0 = (fderiv ℝ w 0) (dir i k) * w 0 * ∫ (x : X), psi x * (fderiv ℝ psi x) (dir i k)
 --> b3 : ∀ (i : Fin 14) (k : Fin 3) (t : ℝ), HI (fun x => (fderiv ℝ w (t • x)) (dir i k) * w (t • x) * (psi x * (fderiv ℝ psi x) (dir i k))) (B i k t)
 choose C c1 c2 c3 using fun i k => cut (w:=fun x => fderiv ℝ w x (dir i k)*fderiv ℝ w x (dir i k)) (by fun_prop) (c.fderiv_apply ℝ _).mul_left (pS F)
 --> C : Fin 14 → Fin 3 → ℝ → ℝ;  c1 : ∀ (i : Fin 14) (k : Fin 3), Continuous (C i k)
 --> c2 : ∀ (i : Fin 14) (k : Fin 3), C i k 0 = (fderiv ℝ w 0) (dir i k) * (fderiv ℝ w 0) (dir i k) * ↑(#SG)
 --> c3 : ∀ (i : Fin 14) (k : Fin 3) (t : ℝ), HI (fun x => (fderiv ℝ w (t • x)) (dir i k) * (fderiv ℝ w (t • x)) (dir i k) * psi x ^ 2) (C i k t)
 simp only [z,one_mul] at n2 a2
 --> n2 : N 0 = ↑(#SG);  a2 : A 0 = ↑(#SG) * upp
 have pos : 0<N 0 := by rw [n2]; /-> ⊢ 0 < ↑(#SG) -/ exact Nat.cast_pos.2 (card_pos.2 ⟨1,(mSG _).2 fun _ => rfl⟩)
 have ct : ContinuousAt (fun t => (A t+(∑ i, ∑ k, (2*t*B i k t+t^2*C i k t))/2)/N t) 0 := ContinuousAt.div (Continuous.continuousAt (by fun_prop)) n1.continuousAt pos.ne'
 refine (ge_of_tendsto (ct.tendsto.mono_left (nhdsWithin_le_nhds (s:={0}ᶜ))) ?_).trans_eq (by simp [a2,←n2,pos.ne'])
 --> ⊢ ∀ᶠ (c : ℝ) in 𝓝[≠] 0, b ≤ (A c + (∑ i, ∑ k, (2 * c * B i k c + c ^ 2 * C i k c)) / 2) / N c
 filter_upwards [self_mem_nhdsWithin,nhdsWithin_le_nhds ((n1.tendsto 0).eventually (lt_mem_nhds pos))] with t (t0 : t≠0) (tp : 0<N t)
 --> t : ℝ;  t0 : t ≠ 0;  tp : 0 < N t
 --> ⊢ b ≤ (A t + (∑ i, ∑ k, (2 * t * B i k t + t ^ 2 * C i k t)) / 2) / N t
 have n : HI (fun x => (w (t•x)*psi x)^2) (N t) := (n3 t).c (fun _ => by ring) rfl
 have := homog H (f:=fun x => w (t•x)*psi x) (by fun_prop) (c.comp_smul t0).mul_right (fun i j u v x => by
  --> i j : Fin 14;  u : i ≠ j;  v : ↑i < 7 ↔ ↑j < 7;  x : Fin 14 → Space
  --> ⊢ (fun x => w (t • x) * psi x) (x ∘ ⇑(Equiv.swap i j)) = -(fun x => w (t • x) * psi x) x
  change w ((t•x)∘Equiv.swap i j)*_=_
  --> ⊢ w ((t • x) ∘ ⇑(Equiv.swap i j)) * psi (x ∘ ⇑(Equiv.swap i j)) = -(fun x => w (t • x) * psi x) x
  rw [p,ppa i j u v x]; simp) (by rwa [n.2])
 --> this : b ≤ (M.energy fun x => w (t • x) * psi x) / ∫ (x : X), (w (t • x) * psi x) ^ 2
 rw [n.2] at this; refine this.trans_eq (congrArg (·/N t) ?_)
 --> this : b ≤ (M.energy fun x => w (t • x) * psi x) / N t
 --> ⊢ (M.energy fun x => w (t • x) * psi x) = A t + (∑ i, ∑ k, (2 * t * B i k t + t ^ 2 * C i k t)) / 2
 refine (((a3 t).add ((HI.sum univ fun i _ => HI.sum univ fun k _ => ((b3 i k t).mul (2*t)).add ((c3 i k t).mul (t^2))).div 2)).c (fun x => ?_) rfl).2
 --> x : X
 --> ⊢ kinetic M.mass (fun x => w (t • x) * psi x) x + M.potential x * (fun x => w (t • x) * psi x) x ^ 2 = w (t • x) * w (t • x) * (kinetic M.mass psi x + V x * psi x ^ 2) + (∑ i, ∑ i_1, (2 * t * ((fderiv ℝ w (t • x)) (dir i i_1) * w (t • x) * (psi x * (fderiv ℝ psi x) (dir i i_1))) + t ^ 2 * ((fderiv ℝ w (t • x)) (dir i i_1) * (fderiv ℝ w (t • x)) (dir i i_1) * psi x ^ 2))) / 2
 have d : HasFDerivAt (fun x => w (t•x)*psi x) _ x := ((s.differentiable (by simp) _).hasFDerivAt.comp x ((hasFDerivAt_id x).const_smul t)).mul (psm.differentiable (by simp) x).hasFDerivAt
 --> d : HasFDerivAt (fun x => w (t • x) * psi x) ((w ∘ (t • id)) x • fderiv ℝ psi x + psi x • fderiv ℝ w ((t • id) x) ∘SL (t • ContinuousLinearMap.id ℝ X)) x
 rw [MK,MK,MV,d.fderiv,mul_add,add_right_comm,←mul_div_assoc,←add_div]
 --> ⊢ (∑ i, ∑ k, ((w ∘ (t • id)) x • fderiv ℝ psi x + psi x • fderiv ℝ w ((t • id) x) ∘SL (t • ContinuousLinearMap.id ℝ X)) (dir i k) ^ 2) / 2 + V x * (fun x => w (t • x) * psi x) x ^ 2 = (w (t • x) * w (t • x) * ∑ i, ∑ k, (fderiv ℝ psi x) (dir i k) ^ 2 + ∑ i, …) / 2 + w (t • x) * w (t • x) * (V x * psi x ^ 2)
 refine congrArg₂ _ (congrArg (·/(2:ℝ)) ?_) (by ring)
 --> ⊢ ∑ i, ∑ k, ((w ∘ (t • id)) x • fderiv ℝ psi x + psi x • fderiv ℝ w ((t • id) x) ∘SL (t • ContinuousLinearMap.id ℝ X)) (dir i k) ^ 2 = w (t • x) * w (t • x) * ∑ i, ∑ k, (fderiv ℝ psi x) (dir i k) ^ 2 + ∑ i, ∑ i_1, (2 * t * ((fderiv ℝ w (t • x)) (dir i i_1) * w (t • x) * (psi x * (fderiv ℝ psi x) (dir i i_1))) + t ^ 2 * ((fderiv ℝ w (t • x)) (dir i i_1) * (fderiv ℝ w (t • x)) (dir i i_1) * psi x ^ 2))
 simp only [mul_sum,←sum_add_distrib]; refine sum_congr rfl fun i _ => sum_congr rfl fun k _ => ?_
 --> i : Fin 14;  x✝¹ : i ∈ univ;  k : Fin 3;  x✝ : k ∈ univ
 --> ⊢ … = w (t • x) * w (t • x) * (fderiv ℝ psi x) (dir i k) ^ 2 + (2 * t * ((fderiv ℝ w (t • x)) (dir i k) * w (t • x) * (psi x * (fderiv ℝ psi x) (dir i k))) + t ^ 2 * ((fderiv ℝ w (t • x)) (dir i k) * (fderiv ℝ w (t • x)) (dir i k) * psi x ^ 2))
 simp; /-> ⊢ (w (t • x) * (fderiv ℝ psi x) (dir i k) + psi x * (t * (fderiv ℝ w (t • x)) (dir i k))) ^ 2 = … -/ ring
structure LF : Prop where
 z : 0<ve ∧ 0<ee ∧ 0<ng
 a : ∀ a<7, 0<qq a ∧ 0<vv a ∧ 0<rr a ∧ 0<de a ∧ zz a≤ hl a 2 0 (rr a/ng)
 k : ∀ a<7, ∀ k<40, ht a k≤ rr a
 d : ∀ a<7, ∀ b<7, a=b ∨ rr a+rr b<√(d2 a b)
 g : ∀ a<7, ∀ k : ℕ, k<ng → 0≤ ok a (k*(rr a/ng)) ((k+1)*(rr a/ng))
def hh (a n : ℕ) (s : ℝ) := ∑ k∈range 40, hc a k*max (ht a k-s) 0^n
lemma hb (a n) {s r t} (p : s≤ r) (q : r≤ t) : hl a n s t≤ hh a n r ∧ hh a n r≤ hu a n s t := by
 have u (k) : max (ht a k-r) 0^n≤ max (ht a k-s) 0^n := by gcongr
 have v (k) : max (ht a k-t) 0^n≤ max (ht a k-r) 0^n := by gcongr
 constructor <;> refine sum_le_sum fun k _ => ?_
 --> k : ℕ;  x✝ : k ∈ range 40
 --> ⊢ min (hc a k * max (ht a k - s) 0 ^ n) (hc a k * max (ht a k - t) 0 ^ n) ≤ hc a k * max (ht a k - r) 0 ^ n
 all_goals
  simp only [min_le_iff,le_max_iff]
  rcases le_total 0 (hc a k) with h|h <;> first | (left; nlinarith [u k,v k]) | (right; nlinarith [u k,v k])
def dv (a s) := hh a 2 s/s-hh a 1 s-hh a 2 s^2/2
def fa (a s) := dv a s-zz a*(1/s)+qq a*uu (ve+vv a) (s^2)
lemma ins (F : LF) {a r} (h : a<7) (p : 0<r) (q : r<rr a) : 0≤ hh a 2 r+2*r*hh a 1 r ∧ -ee≤ fa a r+ot a r := by
 obtain ⟨a1,a2,a3,a4,a5⟩ := F.a a h
 --> a1 : 0 < qq a;  a2 : 0 < vv a;  a3 : 0 < rr a;  a4 : 0 < de a;  a5 : zz a ≤ hl a 2 0 (rr a / ↑ng)
 obtain ⟨z1,z2,z3⟩ := F.z
 --> z1 : 0 < ve;  z2 : 0 < ee;  z3 : 0 < ng
 have d : 0<rr a/ng := by positivity
 obtain ⟨k,kn,l,u⟩ : ∃ k : ℕ, k<ng ∧ k*(rr a/ng)≤ r ∧ r≤ (k+1)*(rr a/ng) := ⟨⌊r/(rr a/ng)⌋₊,by rw [Nat.floor_lt (by positivity),div_lt_iff₀ d]; field_simp; exact q,(le_div_iff₀ d).1 (Nat.floor_le (by positivity)),(div_le_iff₀ d).1 (Nat.lt_floor_add_one _).le⟩
 have g := F.g a h k kn
 --> g : 0 ≤ ok a (↑k * (rr a / ↑ng)) ((↑k + 1) * (rr a / ↑ng))
 have o : ¬zz a≤ hl a 2 (k*(rr a/ng)) ((k+1)*(rr a/ng)) → 0<k*(rr a/ng) := by
  cases k; simp [a5]; intro _; /-> kn : n✝ + 1 < ng;  l : ↑(n✝ + 1) * (rr a / ↑ng) ≤ r;  u : r ≤ (↑(n✝ + 1) + 1) * (rr a / ↑ng);  g : 0 ≤ ok a (↑(n✝ + 1) * (rr a / ↑ng)) ((↑(n✝ + 1) + 1) * (rr a / ↑ng));  a✝ : ¬zz a ≤ hl a 2 (↑(n✝ + 1) * (rr a / ↑ng)) ((↑(n✝ + 1) + 1) * (rr a / ↑ng))  ⊢ 0 < ↑(n✝ + 1) * (rr a / ↑ng) -/ positivity
 generalize k*(rr a/ng)=s at *
 --> s : ℝ;  l : s ≤ r;  g : 0 ≤ ok a s ((↑k + 1) * (rr a / ↑ng))
 --> o : ¬zz a ≤ hl a 2 s ((↑k + 1) * (rr a / ↑ng)) → 0 < s
 generalize (k+1)*(rr a/ng)=t at *
 --> t : ℝ;  u : r ≤ t;  g : 0 ≤ ok a s t;  o : ¬zz a ≤ hl a 2 s t → 0 < s
 simp only [ok,le_min_iff,lo] at g
 --> g : 0 ≤ ee + (((hl a 2 s t - zz a) / if zz a ≤ hl a 2 s t then t else s) - hu a 1 s t - hu a 2 s t ^ 2 / 2 + qq a * uu (ve + vv a) (t ^ 2) + ot a t) ∧ 0 ≤ hl a 2 s t ∧ 0 ≤ hl a 2 s t + 2 * t * hl a 1 s t
 obtain ⟨g1,g2,g3⟩ := g
 --> g1 : 0 ≤ ee + (((hl a 2 s t - zz a) / if zz a ≤ hl a 2 s t then t else s) - hu a 1 s t - hu a 2 s t ^ 2 / 2 + qq a * uu (ve + vv a) (t ^ 2) + ot a t)
 --> g2 : 0 ≤ hl a 2 s t;  g3 : 0 ≤ hl a 2 s t + 2 * t * hl a 1 s t
 obtain ⟨b1,b2⟩ := hb a 1 l u
 --> b1 : hl a 1 s t ≤ hh a 1 r;  b2 : hh a 1 r ≤ hu a 1 s t
 obtain ⟨b3,b4⟩ := hb a 2 l u
 --> b3 : hl a 2 s t ≤ hh a 2 r;  b4 : hh a 2 r ≤ hu a 2 s t
 constructor
 --> ⊢ 0 ≤ hh a 2 r + 2 * r * hh a 1 r
 · have := mul_le_mul_of_nonneg_left b1 p.le
   --> this : r * hl a 1 s t ≤ r * hh a 1 r
   rcases le_total 0 (hl a 1 s t) with h|h <;> nlinarith
 --> ⊢ -ee ≤ fa a r + ot a r
 have e1 : ot a t≤ ot a r := sum_le_sum fun b m => by
  --> b : ℕ;  m : b ∈ range 7
  --> ⊢ (if b = a then 0 else de b / (√(d2 a b) + t)) ≤ if b = a then 0 else de b / (√(d2 a b) + r)
  have := (F.a b (mem_range.1 m)).2.2.2.1
  --> this : 0 < de b
  split_ifs; rfl; /-> h✝ : ¬b = a  ⊢ de b / (√(d2 a b) + t) ≤ de b / (√(d2 a b) + r) -/ gcongr
 have e2 := mul_le_mul_of_nonneg_left (um (add_pos z1 a2) (pow_le_pow_left₀ p.le u 2)) a1.le
 --> e2 : qq a * uu (ve + vv a) (t ^ 2) ≤ qq a * uu (ve + vv a) (r ^ 2)
 have e3 := pow_le_pow_left₀ (g2.trans b3) b4 2
 --> e3 : hh a 2 r ^ 2 ≤ hu a 2 s t ^ 2
 have e4 : (hl a 2 s t-zz a)/(if zz a≤ hl a 2 s t then t else s)≤ (hh a 2 r-zz a)/r := by
  trans (hl a 2 s t-zz a)/r
  --> ⊢ ((hl a 2 s t - zz a) / if zz a ≤ hl a 2 s t then t else s) ≤ (hl a 2 s t - zz a) / r
  · split_ifs with c
    --> c : zz a ≤ hl a 2 s t  ⊢ (hl a 2 s t - zz a) / t ≤ (hl a 2 s t - zz a) / r
    · exact div_le_div_of_nonneg_left (by linarith) p u
    --> c : ¬zz a ≤ hl a 2 s t  ⊢ (hl a 2 s t - zz a) / s ≤ (hl a 2 s t - zz a) / r
    · rw [div_le_div_iff₀ (o c) p]; /-> ⊢ (hl a 2 s t - zz a) * r ≤ (hl a 2 s t - zz a) * s -/ nlinarith
  --> ⊢ (hl a 2 s t - zz a) / r ≤ (hh a 2 r - zz a) / r
  · gcongr
 rw [sub_div _ _ r] at e4
 --> e4 : ((hl a 2 s t - zz a) / if zz a ≤ hl a 2 s t then t else s) ≤ hh a 2 r / r - zz a / r
 rw [fa,dv,mul_one_div]; /-> ⊢ -ee ≤ hh a 2 r / r - hh a 1 r - hh a 2 r ^ 2 / 2 - zz a / r + qq a * uu (ve + vv a) (r ^ 2) + ot a r -/ linarith
lemma outs (F : LF) {a r} (h : a<7) (q : rr a≤ r) : 0≤ hh a 2 r+2*r*hh a 1 r ∧ de a/r≤ fa a r := by
 obtain ⟨a1,a2,a3,a4,a5⟩ := F.a a h
 --> a1 : 0 < qq a;  a2 : 0 < vv a;  a3 : 0 < rr a;  a4 : 0 < de a;  a5 : zz a ≤ hl a 2 0 (rr a / ↑ng)
 have p := a3.trans_le q
 --> p : 0 < r
 have z (n) : hh a (n+1) r=0 := sum_eq_zero fun k m => by rw [max_eq_right (by linarith [F.k a h k (mem_range.1 m)])]; /-> n k : ℕ;  m : k ∈ range 40  ⊢ hc a k * 0 ^ (n + 1) = 0 -/ simp
 have e (v r : ℝ) : r*uu v (r^2)=2/√π/√v*∫ t in (0:ℝ)..r, exp (-t^2/v) := by
  have := intervalIntegral.smul_integral_comp_mul_left (a:=0) (b:=1) (fun t => exp (-t^2/v)) r
  --> this : r • ∫ (x : ℝ) in 0..1, rexp (-(r * x) ^ 2 / v) = ∫ (x : ℝ) in r * 0..r * 1, rexp (-x ^ 2 / v)
  simp only [mul_zero,mul_one,smul_eq_mul,show ∀ t, -(r*t)^2/v= -(r^2/v)*t^2 by intro; ring] at this
  --> this : r * ∫ (x : ℝ) in 0..1, rexp (-(r ^ 2 / v) * x ^ 2) = ∫ (x : ℝ) in 0..r, rexp (-x ^ 2 / v)
  rw [←this,ue]; /-> ⊢ r * (2 / √π * ((∫ (t : ℝ) in 0..1, rexp (-(r ^ 2 / v) * t ^ 2)) / √v)) = 2 / √π / √v * (r * ∫ (x : ℝ) in 0..1, rexp (-(r ^ 2 / v) * x ^ 2)) -/ ring
 have : de a≤ qq a*(r*uu (ve+vv a) (r^2))-zz a := by
  rw [de,e,e]; gcongr _*(_*?_)-_
  --> ⊢ ∫ (t : ℝ) in 0..rr a, rexp (-t ^ 2 / (ve + vv a)) ≤ ∫ (t : ℝ) in 0..r, rexp (-t ^ 2 / (ve + vv a))
  exact intervalIntegral.integral_mono_interval le_rfl a3.le q (.of_forall fun _ => (exp_pos _).le) (Continuous.intervalIntegrable (by fun_prop) _ _)
 refine ⟨by simp [z],(div_le_div_of_nonneg_right this p.le).trans_eq ?_⟩
 --> ⊢ (qq a * (r * uu (ve + vv a) (r ^ 2)) - zz a) / r = fa a r
 rw [fa,dv,z 0,z 1]; field_simp; /-> ⊢ (qq a * r * uu (ve + vv a) (r ^ 2) - zz a) * 2 = 0 * ((1 - r) * 2 - r * 0) - zz a * 2 + qq a * r * uu (ve + vv a) (r ^ 2) * 2 -/ ring
lemma tot (F : LF) (s : ℕ → ℝ) (p : ∀ a, 0<s a) (h : ∀ a b, √(d2 a b)≤ s a+s b ∧ s b≤ √(d2 a b)+s a) : -ee≤ ∑ a∈range 7, fa a (s a) := by
 by_cases e : ∃ a<7, s a<rr a
 --> e : ∃ a < 7, s a < rr a
 · obtain ⟨a,m,q⟩ := e
   --> a : ℕ;  m : a < 7;  q : s a < rr a
   refine (ins F m (p a) q).2.trans ?_
   --> ⊢ fa a (s a) + ot a (s a) ≤ ∑ a ∈ range 7, fa a (s a)
   rw [ot,←add_sum_erase _ _ (mem_range.2 m),←add_sum_erase _ _ (mem_range.2 m),if_pos rfl,zero_add]
   --> ⊢ (fa a (s a) + ∑ x ∈ (range 7).erase a, if x = a then 0 else de x / (√(d2 a x) + s a)) ≤ fa a (s a) + ∑ x ∈ (range 7).erase a, fa x (s x)
   refine add_le_add le_rfl (sum_le_sum fun b k => ?_)
   --> b : ℕ;  k : b ∈ (range 7).erase a  ⊢ (if b = a then 0 else de b / (√(d2 a b) + s a)) ≤ fa b (s b)
   rw [mem_erase,Finset.mem_range] at k
   --> k : b ≠ a ∧ b < 7
   rw [if_neg k.1]
   --> ⊢ de b / (√(d2 a b) + s a) ≤ fa b (s b)
   exact (div_le_div_of_nonneg_left (F.a b k.2).2.2.2.1.le (p b) (h a b).2).trans (outs F k.2 (by linarith [(h a b).1,(F.d a m b k.2).resolve_left k.1.symm])).2
 --> e : ¬∃ a < 7, s a < rr a
 · push Not at e
   --> e : ∀ a < 7, rr a ≤ s a
   refine (neg_nonpos.2 F.z.2.1.le).trans (sum_nonneg fun a m => ?_)
   --> a : ℕ;  m : a ∈ range 7  ⊢ 0 ≤ fa a (s a)
   rw [Finset.mem_range] at m
   --> m : a < 7
   exact (div_pos (F.a a m).2.2.2.1 (p a)).le.trans (outs F m (e a m)).2
def ra (e : ℝ) (a : ℕ) (x : Space) := √(‖x-P a‖^2+e)
lemma rp {e} (h : 0<e) (a x) : 0<ra e a x := by unfold ra; /-> ⊢ 0 < √(‖x - P a‖ ^ 2 + e) -/ positivity
lemma r2 {e} (h : 0<e) (a x) : ra e a x^2=‖x-P a‖^2+e := sq_sqrt (by positivity)
lemma rl {e} (h : 0<e) (a x) : ‖x-P a‖≤ ra e a x := le_sqrt_of_sq_le (by linarith)
lemma totr (F : LF) {e} (h : 0<e) (x) : -ee≤ ∑ a∈range 7, fa a (ra e a x) := by
 refine tot F _ (fun a => rp h a x) fun a b => ?_
 --> a b : ℕ  ⊢ √(d2 a b) ≤ ra e a x + ra e b x ∧ ra e b x ≤ √(d2 a b) + ra e a x
 rw [dP,sqrt_sq (norm_nonneg _)]
 --> ⊢ ‖P a - P b‖ ≤ ra e a x + ra e b x ∧ ra e b x ≤ ‖P a - P b‖ + ra e a x
 have u := norm_sub_le_norm_sub_add_norm_sub (P a) x (P b)
 --> u : ‖P a - P b‖ ≤ ‖P a - x‖ + ‖x - P b‖
 rw [norm_sub_rev _ x] at u
 --> u : ‖P a - P b‖ ≤ ‖x - P a‖ + ‖x - P b‖
 have v := pow_le_pow_left₀ (norm_nonneg _) (norm_sub_le_norm_sub_add_norm_sub x (P a) (P b)) 2
 --> v : ‖x - P b‖ ^ 2 ≤ (‖x - P a‖ + ‖P a - P b‖) ^ 2
 have := rp h a x
 --> this : 0 < ra e a x
 exact ⟨by linarith [rl h a x,rl h b x],sqrt_le_iff.2 ⟨by positivity,by nlinarith [r2 h a x,rl h a x,norm_nonneg (P a-P b)]⟩⟩
lemma md (x : ℝ) : HasDerivAt (fun x : ℝ => max x 0^2) (2*max x 0) x := …  -- left out, as it's much like another proof
lemma hhd (a s) : HasDerivAt (hh a 2) (-2*hh a 1 s) s := by
 unfold hh; rw [mul_sum]
 --> ⊢ HasDerivAt (fun s => ∑ k ∈ range 40, hc a k * max (ht a k - s) 0 ^ 2) (∑ i ∈ range 40, -2 * (hc a i * max (ht a i - s) 0 ^ 1)) s
 exact HasDerivAt.fun_sum fun k _ => (((md _).comp s ((hasDerivAt_id' s).const_sub (ht a k))).const_mul (hc a k)).congr_deriv (by ring)
@[fun_prop] lemma hhc (a) : ContDiff ℝ 1 (hh a 2) := contDiff_one_iff_deriv.2 ⟨fun s => (hhd a s).differentiableAt,by rw [funext fun s => (hhd a s).deriv]; unfold hh; /-> ⊢ Continuous fun s => -2 * ∑ k ∈ range 40, hc a k * max (ht a k - s) 0 ^ 1 -/ fun_prop⟩
def fld (e a) (k : Fin 3) (x : Space) := hh a 2 (ra e a x)/ra e a x*(x k-P a k)
def dfl (e a) (k : Fin 3) (x : Space) := hh a 2 (ra e a x)/ra e a x-(hh a 2 (ra e a x)+2*ra e a x*hh a 1 (ra e a x))/ra e a x^3*(x k-P a k)^2
lemma flc {e} (h : 0<e) (a k) : ContDiff ℝ 1 (fld e a k) := by
 have : ContDiff ℝ 1 (ra e a) := ContDiff.sqrt ((ContDiff.norm_sq ℝ (by fun_prop)).add contDiff_const) fun x => by positivity
 exact (((hhc a).comp this).div this fun x => (rp h a x).ne').mul (by fun_prop)
lemma fldd {e} (h : 0<e) (a k x) : HasDerivAt (fun t : ℝ => fld e a k (x+t•EuclideanSpace.single k 1)) (dfl e a k x) 0 := by
 have p := rp h a x
 --> p : 0 < ra e a x
 have d : HasDerivAt (fun t : ℝ => ra e a (x+t•EuclideanSpace.single k 1)) ((x k-P a k)/ra e a x) 0 := (((nd x (P a) k).add_const e).sqrt (by positivity)).congr_deriv (by simp only [zero_smul,add_zero,ra]; /-> ⊢ 2 * (x.ofLp k - (P a).ofLp k) / (2 * √(‖x - P a‖ ^ 2 + e)) = (x.ofLp k - (P a).ofLp k) / √(‖x - P a‖ ^ 2 + e) -/ ring)
 have l : HasDerivAt (fun t : ℝ => (x+t•EuclideanSpace.single k 1 : Space) k-P a k) 1 0 := by simp; /-> ⊢ HasDerivAt (HAdd.hAdd (x.ofLp k)) 1 0 -/ exact (hasDerivAt_id (0:ℝ)).const_add (x k)
 refine ((((hhd a _).comp 0 d).fun_div d (rp h _ _).ne').fun_mul l).congr_deriv ?_
 simp only [Function.comp,zero_smul,add_zero,dfl]; field_simp; /-> ⊢ (x.ofLp k - (P a).ofLp k) ^ 2 * (-(2 * hh a 1 (ra e a x) * ra e a x) - hh a 2 (ra e a x)) + ra e a x ^ 2 * hh a 2 (ra e a x) = ra e a x ^ 2 * hh a 2 (ra e a x) - (x.ofLp k - (P a).ofLp k) ^ 2 * (hh a 2 (ra e a x) + 2 * hh a 1 (ra e a x) * ra e a x) -/ ring
lemma ric (F : LF) {e} (h : 0<e) (x) : ∑ k, ((∑ a∈range 7, fld e a k x)^2-∑ a∈range 7, dfl e a k x)≤ 2*ee+2*∑ a∈range 7, (qq a*U (ve+vv a) x (P a)-zz a*(1/ra e a x)) := by
 have z (a k) (m : a<7) (q : rr a≤ ra e a x) : fld e a k x=0 := by
  rw [fld,hh,sum_eq_zero fun k n => by rw [max_eq_right (by linarith [F.k a m k (mem_range.1 n)])]; simp]; /-> ⊢ 0 / ra e a x * (x.ofLp k - (P a).ofLp k) = 0 -/ simp
 have s (k) : (∑ a∈range 7, fld e a k x)^2=∑ a∈range 7, fld e a k x^2 := by
  simp only [sq,sum_mul_sum]; refine sum_congr rfl fun a m => sum_eq_single_of_mem a m fun b n ne => ?_
  --> a : ℕ;  m : a ∈ range 7;  b : ℕ;  n : b ∈ range 7;  ne : b ≠ a  ⊢ fld e a k x * fld e b k x = 0
  rw [Finset.mem_range] at m n
  --> m : a < 7;  n : b < 7
  have d := (F.d a m b n).resolve_left ne.symm
  --> d : rr a + rr b < √(d2 a b)
  rw [dP,sqrt_sq (norm_nonneg _)] at d
  --> d : rr a + rr b < ‖P a - P b‖
  have u := norm_sub_le_norm_sub_add_norm_sub (P a) x (P b)
  --> u : ‖P a - P b‖ ≤ ‖P a - x‖ + ‖x - P b‖
  rw [norm_sub_rev _ x] at u
  --> u : ‖P a - P b‖ ≤ ‖x - P a‖ + ‖x - P b‖
  rcases le_total (rr a) (ra e a x) with q|q
  --> q : rr a ≤ ra e a x
  simp [z a k m q]
  --> q : ra e a x ≤ rr a
  simp [z b k n (by linarith [rl h a x,rl h b x])]
 simp only [s,←sum_sub_distrib]; rw [sum_comm]
 --> ⊢ ∑ y ∈ range 7, ∑ x_1, (fld e y x_1 x ^ 2 - dfl e y x_1 x) ≤ …
 trans ∑ a∈range 7, (2*(qq a*U (ve+vv a) x (P a)-zz a*(1/ra e a x))-2*fa a (ra e a x))
 swap
 --> ⊢ ∑ a ∈ range 7, (2 * … - 2 * fa a (ra e a x)) ≤ 2 * ee + 2 * ∑ a ∈ range 7, (qq a * U (ve + vv a) x (P a) - zz a * (1 / ra e a x))
 · rw [sum_sub_distrib,←mul_sum,←mul_sum]; /-> ⊢ 2 * ∑ i ∈ range 7, (qq i * U (ve + vv i) x (P i) - zz i * (1 / ra e i x)) - 2 * ∑ i ∈ range 7, fa i (ra e i x) ≤ … -/ linarith [totr F h x]
 --> ⊢ … ≤ ∑ a ∈ range 7, (2 * … - 2 * fa a (ra e a x))
 refine sum_le_sum fun a m => ?_
 --> a : ℕ;  m : a ∈ range 7  ⊢ ∑ x_1, (fld e a x_1 x ^ 2 - dfl e a x_1 x) ≤ … - 2 * fa a (ra e a x)
 rw [Finset.mem_range] at m
 --> m : a < 7
 simp only [fld,dfl,mul_pow,sum_sub_distrib,←mul_sum,←ns,sum_const,card_univ,Fintype.card_fin,nsmul_eq_mul,fa,dv,U]
 --> ⊢ (hh a 2 (ra e a x) / ra e a x) ^ 2 * ‖x - P a‖ ^ 2 - (↑3 * (hh a 2 (ra e a x) / ra e a x) - (hh a 2 (ra e a x) + 2 * ra e a x * hh a 1 (ra e a x)) / ra e a x ^ 3 * ‖x - P a‖ ^ 2) ≤ 2 * (qq a * uu (ve + vv a) (‖x - P a‖ ^ 2) - zz a * (1 / ra e a x)) - 2 * (hh a 2 (ra e a x) / ra e a x - hh a 1 (ra e a x) - hh a 2 (ra e a x) ^ 2 / 2 - zz a * (1 / ra e a x) + qq a * uu (ve + vv a) (ra e a x ^ 2))
 have p := rp h a x
 --> p : 0 < ra e a x
 rw [show ‖x-P a‖^2=ra e a x^2-e by linarith [r2 h a x]]
 --> ⊢ (hh a 2 (ra e a x) / ra e a x) ^ 2 * (ra e a x ^ 2 - e) - (↑3 * (hh a 2 (ra e a x) / ra e a x) - … * (ra e a x ^ 2 - e)) ≤ 2 * (qq a * uu (ve + vv a) (ra e a x ^ 2 - e) - zz a * (1 / ra e a x)) - …
 generalize ra e a x=r at *
 --> r : ℝ;  p : 0 < r
 --> ⊢ (hh a 2 r / r) ^ 2 * (r ^ 2 - e) - (↑3 * (hh a 2 r / r) - (hh a 2 r + 2 * r * hh a 1 r) / r ^ 3 * (r ^ 2 - e)) ≤ 2 * (qq a * uu (ve + vv a) (r ^ 2 - e) - zz a * (1 / r)) - 2 * (hh a 2 r / r - hh a 1 r - hh a 2 r ^ 2 / 2 - zz a * (1 / r) + qq a * uu (ve + vv a) (r ^ 2))
 have u := mul_le_mul_of_nonneg_left (um (add_pos F.z.1 (F.a a m).2.1) (sub_le_self (r^2) h.le)) (F.a a m).1.le
 --> u : qq a * uu (ve + vv a) (r ^ 2) ≤ qq a * uu (ve + vv a) (r ^ 2 - e)
 have v : 0≤ hh a 2 r+2*r*hh a 1 r := (lt_or_ge r (rr a)).elim (fun q => (ins F m p q).1) fun q => (outs F m q).1
 have w : 0≤ (hh a 2 r+2*r*hh a 1 r)/r^3*e+(hh a 2 r/r)^2*e := by positivity
 have y : (hh a 2 r+2*r*hh a 1 r)/r^3*r^2+(hh a 2 r/r)^2*r^2=hh a 2 r/r+2*hh a 1 r+hh a 2 r^2 := by field_simp
 push_cast; /-> ⊢ (hh a 2 r / r) ^ 2 * (r ^ 2 - e) - (3 * (hh a 2 r / r) - …) ≤ … -/ linarith
lemma ons (F : LF) (x : X) (n : ∀ i j, i≠j → x i≠x j) : (∑ i, ∑ a∈range 7, qq a*U (ve+vv a) (x i) (P a))-bg/2-7*uu (ve+ve) 0≤ (∑ i, ∑ j, 1/‖x j-x i‖)/2 := by
 have p := PD (ι:=Fin 14⊕Fin 7) (Sum.elim (fun _ => -1) (qq ·)) (Sum.elim (fun _ => ve) (vv ·)) (Sum.elim x (P ·)) (by rintro (i|a); exact F.z.1; /-> a : Fin 7  ⊢ 0 < Sum.elim (fun x => ve) (fun x => vv ↑x) (Sum.inr a) -/ exact (F.a a a.2).2.1)
 --> p : 0 ≤ ∑ i, ∑ j, Sum.elim (fun x => -1) (fun x => qq ↑x) i * Sum.elim (fun x => -1) (fun x => qq ↑x) j * U (Sum.elim (fun x => ve) (fun x => vv ↑x) i + Sum.elim (fun x => ve) (fun x => vv ↑x) j) (Sum.elim x (fun x => P ↑x) i) (Sum.elim x (fun x => P ↑x) j)
 have s (a y) : U (vv a+ve) (P a) y=U (ve+vv a) y (P a) := by rw [U,U,add_comm,norm_sub_rev]
 simp only [Fintype.sum_sum_type,Sum.elim_inl,Sum.elim_inr,sum_add_distrib,neg_mul,mul_neg,one_mul,mul_one,neg_neg,sum_neg_distrib,s] at p
 --> p : 0 ≤ -(-∑ x_1, ∑ x_2, U (ve + ve) (x x_1) (x x_2) + ∑ x_1, ∑ x_2, qq ↑x_1 * U (ve + vv ↑x_1) (x x_2) (P ↑x_1)) + (-∑ x_1, ∑ x_2, qq ↑x_2 * U (ve + vv ↑x_2) (x x_1) (P ↑x_2) + ∑ a₂, ∑ a₂_1, qq ↑a₂ * qq ↑a₂_1 * U (vv ↑a₂ + vv ↑a₂_1) (P ↑a₂) (P ↑a₂_1))
 rw [sum_comm (s:=(univ : Finset (Fin 7))) (t:=(univ : Finset (Fin 14)))] at p
 --> p : 0 ≤ -(… + ∑ y, ∑ x_1, qq ↑x_1 * U (ve + vv ↑x_1) (x y) (P ↑x_1)) + …
 have q : ∑ i, ∑ j, U (ve+ve) (x i) (x j)≤ ∑ i, ∑ j, (1/‖x j-x i‖+if i=j then uu (ve+ve) 0 else 0) := sum_le_sum fun i _ => sum_le_sum fun j _ => by
  --> i : Fin 14;  x✝¹ : i ∈ univ;  j : Fin 14;  x✝ : j ∈ univ
  --> ⊢ U (ve + ve) (x i) (x j) ≤ 1 / ‖x j - x i‖ + if i = j then uu (ve + ve) 0 else 0
  by_cases e : i=j
  --> e : i = j
  simp [e,U]
  --> e : ¬i = j
  rw [if_neg e,add_zero,norm_sub_rev]; /-> ⊢ U (ve + ve) (x i) (x j) ≤ 1 / ‖x i - x j‖ -/ exact Ule (add_pos F.z.1 F.z.1) (n i j e)
 simp only [sum_add_distrib,sum_ite_eq,Finset.mem_univ,if_true,sum_const,card_univ,Fintype.card_fin,nsmul_eq_mul] at q
 --> q : ∑ i, ∑ j, U (ve + ve) (x i) (x j) ≤ ∑ x_1, ∑ x_2, 1 / ‖x x_2 - x x_1‖ + ↑14 * uu (ve + ve) 0
 simp only [bg,sum_range,dP,U] at *; push_cast at q; linarith
lemma aen : ∀ᵐ x : X, ∀ i j, i≠j → x i≠x j := by
 simp only [ae_all_iff]; intro i j n
 let L : X →ₗ[ℝ] Space := LinearMap.proj (R:=ℝ) (φ:=fun _ : Fin 14 => Space) i-LinearMap.proj j
 have := Measure.addHaar_submodule volume (LinearMap.ker L) (fun h => by
  have : dir i 0∈LinearMap.ker L := by rw [h]; trivial
  simp [L,dir,n.symm] at this)
 exact (measure_eq_zero_iff_ae_notMem.1 this).mono fun x h => by simpa [L,sub_eq_zero] using h
lemma ci {f g : X → ℝ} (c : HasCompactSupport f) (h : Continuous g) (z : ∀ x, f x=0 → g x=0) : Integrable g := h.integrable_of_hasCompactSupport (c.mono fun x => mt (z x))
lemma ibp {f A : X → ℝ} (s : ContDiff ℝ 1 f) (c : HasCompactSupport f) (a : ContDiff ℝ 1 A) (v) : ∃ b, 0≤ b ∧ HI (fun x => fderiv ℝ f x v^2+(A x^2-fderiv ℝ A x v)*f x^2) b := by
 have := s.continuous; have := a.continuous
 --> this✝ : Continuous f;  this : Continuous A
 have := s.continuous_fderiv one_ne_zero; have := a.continuous_fderiv one_ne_zero
 --> this✝ : Continuous (fderiv ℝ f);  this : Continuous (fderiv ℝ A)
 have sd := s.differentiable one_ne_zero; have ad := a.differentiable one_ne_zero
 --> sd : Differentiable ℝ f;  ad : Differentiable ℝ A
 have d (x) : fderiv ℝ (fun x => f x^2) x v=2*f x*fderiv ℝ f x v := by rw [((sd x).hasFDerivAt.pow 2).fderiv]; /-> ⊢ ((2 • f x ^ (2 - 1)) • fderiv ℝ f x) v = 2 * f x * (fderiv ℝ f x) v -/ simp
 have i : Integrable (fun x => fderiv ℝ A x v*f x^2) := ci c (by fun_prop) (by simp +contextual)
 have j : Integrable (fun x => A x*fderiv ℝ (fun x => f x^2) x v) := by simp only [d]; /-> ⊢ Integrable (fun x => A x * (2 * f x * (fderiv ℝ f x) v)) volume -/ exact ci c (by fun_prop) (by simp +contextual)
 have k : Integrable (fun x => fderiv ℝ f x v^2+(A x^2-fderiv ℝ A x v)*f x^2) := Integrable.add (ci (c.fderiv_apply ℝ v) (by fun_prop) (by simp +contextual)) (ci c (by fun_prop) (by simp +contextual))
 have e := integral_mul_fderiv_eq_neg_fderiv_mul_of_integrable i j (ci c (by fun_prop) (by simp +contextual)) (by intros; fun_prop) (by intros; /-> a✝ : x✝ ∈ tsupport A  ⊢ DifferentiableAt ℝ (fun x => f x ^ 2) x✝ -/ fun_prop)
 --> e : ∫ (x : X), A x * (fderiv ℝ (fun x => f x ^ 2) x) v = -∫ (x : X), (fderiv ℝ A x) v * f x ^ 2
 refine ⟨_,?_,.of k⟩
 --> ⊢ 0 ≤ ∫ (x : X), (fderiv ℝ f x) v ^ 2 + (A x ^ 2 - (fderiv ℝ A x) v) * f x ^ 2
 have := (((HI.of i).add (.of j)).mul (-1)).le (.of k) fun x => by rw [d]; /-> x : X  ⊢ -1 * ((fderiv ℝ A x) v * f x ^ 2 + A x * (2 * f x * (fderiv ℝ f x) v)) ≤ … -/ nlinarith [sq_nonneg (fderiv ℝ f x v+A x*f x)]
 --> this : -1 * ((∫ (x : X), (fderiv ℝ A x) v * f x ^ 2) + ∫ (x : X), A x * (fderiv ℝ (fun x => f x ^ 2) x) v) ≤ ∫ (x : X), (fderiv ℝ f x) v ^ 2 + (A x ^ 2 - (fderiv ℝ A x) v) * f x ^ 2
 linarith
lemma dom {f W : X → ℝ} (s : Continuous f) (c : HasCompactSupport f) (h : Integrable fun x : X => (∏ i, G 1 0 (x i))*W x) : Integrable fun x => W x*f x^2 := by
 have p (x : X) : (∏ i, G 1 0 (x i))≠0 := by unfold G g1; /-> ⊢ ∏ i, ∏ k, rexp (-((x i).ofLp k - WithLp.ofLp 0 k) ^ 2 / 1) / √(π * 1) ≠ 0 -/ positivity
 have k : Continuous fun x => f x^2/∏ i, G 1 0 (x i) := Continuous.div (by fun_prop) (by unfold G g1; fun_prop) p
 obtain ⟨C,b⟩ := k.bounded_above_of_compact_support (c.mono fun x => mt (by simp +contextual))
 --> C : ℝ;  b : ∀ (x : X), ‖f x ^ 2 / ∏ i, G 1 0 (x i)‖ ≤ C
 refine (h.bdd_mul k.aestronglyMeasurable (.of_forall b)).congr (.of_forall fun x => ?_)
 --> x : X
 --> ⊢ (fun x => (f x ^ 2 / ∏ i, G 1 0 (x i)) * ((∏ i, G 1 0 (x i)) * W x)) x = (fun x => W x * f x ^ 2) x
 have := p x; beta_reduce; /-> this : ∏ i, G 1 0 (x i) ≠ 0  ⊢ (f x ^ 2 / ∏ i, G 1 0 (x i)) * ((∏ i, G 1 0 (x i)) * W x) = W x * f x ^ 2 -/ field_simp
lemma lower (F : LF) (f) (H : M.IsState f) : low≤ M.energy f := by
 obtain ⟨s,c,-,n⟩ := H
 --> s : ContDiff ℝ (↑⊤) f;  c : HasCompactSupport f;  n : ∫ (x : Fin 14 → Space), f x ^ 2 = 1
 have sc := s.continuous
 --> sc : Continuous f
 have sd := s.continuous_fderiv (by simp)
 --> sd : Continuous (fderiv ℝ f)
 have N : HI (fun x => f x^2) 1 := ⟨.of_integral_ne_zero (by simp [n]),n⟩
 have i1 (a i) : Integrable fun x : X => 1/‖x i-P a‖*f x^2 := dom sc c (one (fun _ => Gi one_pos 0) i (GC one_pos 0 (P a))).1
 have i2 (i j) : Integrable fun x : X => 1/‖x j-x i‖*f x^2 := by
  by_cases e : j=i
  --> e : j = i
  simp [e]
  --> e : ¬j = i
  exact dom sc c (two (fun _ => Gi one_pos 0) (fun _ => by unfold G g1; fun_prop) i j e (ERI one_pos one_pos 0 0)).1
 have i3 (i k) : Integrable fun x => fderiv ℝ f x (dir i k)^2 := ci (c.fderiv_apply ℝ (dir i k)) (by fun_prop) (by simp +contextual)
 have C := HI.sum (range 7) fun a _ => (HI.sum univ fun i _ => .of (i1 a i)).mul (zz a)
 --> C : HI (fun x => ∑ i ∈ range 7, zz i * ∑ i_1, 1 / ‖x i_1 - P i‖ * f x ^ 2) (∑ i ∈ range 7, zz i * ∑ i_1, ∫ (x : X), 1 / ‖x i_1 - P i‖ * f x ^ 2)
 have E : HI (fun x => kinetic M.mass f x+M.potential x*f x^2) (M.energy f) := .of ((((HI.sum univ fun i _ => HI.sum univ fun k _ => .of (i3 i k)).div 2).add ((((HI.sum univ fun i _ => HI.sum univ fun k _ => .of (i2 i k)).div 2).sub C).add (N.mul nr))).c (fun x => by simp only [MK,MV,V,←sum_mul,←mul_assoc]; ring) rfl).1
 have i4 {e} (h : 0<e) (a i) : Integrable fun x : X => 1/ra e a (x i)*f x^2 := ci c (Continuous.mul (continuous_const.div (by unfold ra; fun_prop) fun x => (rp h _ _).ne') (by fun_prop)) (by simp +contextual)
 have T (a i) : Tendsto (fun e => ∫ x : X, 1/ra e a (x i)*f x^2) (𝓝[>] 0) (𝓝 (∫ x : X, 1/‖x i-P a‖*f x^2)) := by
  have z : ∀ᵐ x : X, 0<‖x i-P a‖ := (Measure.ae_eval_ne (fun _ => volume) i (P a)).mono fun x h => norm_sub_pos_iff.2 h
  refine tendsto_integral_filter_of_dominated_convergence _ (eventually_nhdsWithin_of_forall fun e h => (i4 h a i).1) (eventually_nhdsWithin_of_forall fun e h => z.mono fun x p => ?_) (i1 a i) (z.mono fun x p => ?_)
  --> e : ℝ;  h : e ∈ Set.Ioi 0;  x : X;  p : 0 < ‖x i - P a‖
  --> ⊢ ‖1 / ra e a (x i) * f x ^ 2‖ ≤ 1 / ‖x i - P a‖ * f x ^ 2
  · have := rp h a (x i); rw [norm_of_nonneg (by positivity)]; gcongr; /-> this : 0 < ra e a (x i)  ⊢ ‖x i - P a‖ ≤ ra e a (x i) -/ exact rl h _ _
  --> x : X;  p : 0 < ‖x i - P a‖
  --> ⊢ Tendsto (fun n => 1 / ra n a (x i) * f x ^ 2) (𝓝[>] 0) (𝓝 (1 / ‖x i - P a‖ * f x ^ 2))
  · refine (tendsto_const_nhds.div (Tendsto.mono_left ?_ nhdsWithin_le_nhds) p.ne').mul_const _
    --> ⊢ Tendsto (fun n => ra n a (x i)) (𝓝 0) (𝓝 ‖x i - P a‖)
    exact Continuous.tendsto' (by unfold ra; fun_prop) _ _ (by simp [ra])
 have L := tendsto_finset_sum (range 7) fun a _ => (tendsto_finset_sum univ fun i _ => T a i).const_mul (zz a)
 --> L : Tendsto (fun b => ∑ c ∈ range 7, zz c * ∑ c_1, ∫ (x : X), 1 / ra b c (x c_1) * f x ^ 2) (𝓝[>] 0) (𝓝 (∑ c ∈ range 7, zz c * ∑ c_1, ∫ (x : X), 1 / ‖x c_1 - P c‖ * f x ^ 2))
 generalize (∑ a∈range 7, zz a*∑ i, ∫ x : X, 1/‖x i-P a‖*f x^2)=Q at C L
 --> Q : ℝ;  C : HI (fun x => ∑ i ∈ range 7, zz i * ∑ i_1, 1 / ‖x i_1 - P i‖ * f x ^ 2) Q
 --> L : Tendsto (fun b => ∑ c ∈ range 7, zz c * ∑ c_1, ∫ (x : X), 1 / ra b c (x c_1) * f x ^ 2) (𝓝[>] 0) (𝓝 Q)
 suffices Q≤ M.energy f+Q-low by linarith
 refine le_of_tendsto L (eventually_nhdsWithin_of_forall fun e (h : 0<e) => ?_)
 --> e : ℝ;  h : 0 < e
 --> ⊢ ∑ c ∈ range 7, zz c * ∑ c_1, ∫ (x : X), 1 / ra e c (x c_1) * f x ^ 2 ≤ M.energy f + Q - low
 have ac (i k) : ContDiff ℝ 1 fun x : X => ∑ a∈range 7, fld e a k (x i) := ContDiff.sum fun a _ => (flc h a k).comp (by fun_prop)
 have ad (i k x) : fderiv ℝ (fun x : X => ∑ a∈range 7, fld e a k (x i)) x (dir i k)=∑ a∈range 7, dfl e a k (x i) := line ((ac i k).differentiable one_ne_zero) (HasDerivAt.fun_sum fun a _ => by simpa [dir] using fldd h a k (x i))
 choose b b0 b1 using fun i k => ibp (s.of_le (by simp)) c (ac i k) (dir i k)
 --> b : Fin 14 → Fin 3 → ℝ;  b0 : ∀ (i : Fin 14) (k : Fin 3), 0 ≤ b i k
 --> b1 : ∀ (i : Fin 14) (k : Fin 3), HI (fun x => (fderiv ℝ f x) (dir i k) ^ 2 + ((∑ a ∈ range 7, fld e a k (x i)) ^ 2 - (fderiv ℝ (fun x => ∑ a ∈ range 7, fld e a k (x i)) x) (dir i k)) * f x ^ 2) (b i k)
 simp only [ad] at b1
 --> b1 : ∀ (i : Fin 14) (k : Fin 3), HI (fun x => (fderiv ℝ f x) (dir i k) ^ 2 + (… - ∑ a ∈ range 7, dfl e a k (x i)) * f x ^ 2) (b i k)
 have B := (HI.sum univ fun i _ => HI.sum univ fun k _ => b1 i k).div 2
 --> B : HI (fun x => (∑ i, ∑ i_1, ((fderiv ℝ f x) (dir i i_1) ^ 2 + ((∑ a ∈ range 7, fld e a i_1 (x i)) ^ 2 - ∑ a ∈ range 7, dfl e a i_1 (x i)) * f x ^ 2)) / 2) ((∑ i, ∑ i_1, b i i_1) / 2)
 have B0 : 0≤ ∑ i, ∑ k, b i k := sum_nonneg fun i _ => sum_nonneg fun k _ => b0 i k
 have D := (B.add (HI.sum (range 7) fun a _ => (HI.sum univ fun i _ => .of (i4 h a i)).mul (zz a))).add (N.mul low)
 --> D : HI (fun x => (∑ i, ∑ i_1, ((fderiv ℝ f x) (dir i i_1) ^ 2 + ((∑ a ∈ range 7, fld e a i_1 (x i)) ^ 2 - ∑ a ∈ range 7, dfl e a i_1 (x i)) * f x ^ 2)) / 2 + ∑ i ∈ range 7, zz i * ∑ i_1, 1 / ra e i (x i_1) * f x ^ 2 + low * f x ^ 2) (((∑ i, ∑ i_1, b i i_1) / 2 + ∑ i ∈ range 7, zz i * ∑ i_1, ∫ (x : X), 1 / ra e i (x i_1) * f x ^ 2) + low * 1)
 have := integral_mono_ae D.1 (E.add C).1 (aen.mono fun x n => by
  --> x : X;  n : ∀ (i j : Fin 14), i ≠ j → x i ≠ x j
  --> ⊢ (fun x => (∑ i, ∑ i_1, ((fderiv ℝ f x) (dir i i_1) ^ 2 + ((∑ a ∈ range 7, fld e a i_1 (x i)) ^ 2 - ∑ a ∈ range 7, dfl e a i_1 (x i)) * f x ^ 2)) / 2 + ∑ i ∈ range 7, zz i * ∑ i_1, 1 / ra e i (x i_1) * f x ^ 2 + low * f x ^ 2) x ≤ (fun x => kinetic M.mass f x + M.potential x * f x ^ 2 + ∑ i ∈ range 7, zz i * ∑ i_1, 1 / ‖x i_1 - P i‖ * f x ^ 2) x
  have o := ons F x n
  --> o : ∑ i, ∑ a ∈ range 7, qq a * U (ve + vv a) (x i) (P a) - bg / 2 - 7 * uu (ve + ve) 0 ≤ (∑ i, ∑ j, 1 / ‖x j - x i‖) / 2
  have r := sum_le_sum (s:=univ) fun i _ => ric F h (x i)
  --> r : ∑ i, ∑ k, ((∑ a ∈ range 7, fld e a k (x i)) ^ 2 - ∑ a ∈ range 7, dfl e a k (x i)) ≤ ∑ i, (2 * ee + 2 * ∑ a ∈ range 7, (qq a * U (ve + vv a) (x i) (P a) - zz a * (1 / ra e a (x i))))
  conv_rhs at r => simp only [sum_add_distrib,←mul_sum,sum_sub_distrib,sum_const,card_univ,Fintype.card_fin,nsmul_eq_mul]
  --> r : … ≤ 2 * (↑14 * ee) + 2 * (∑ x_1, ∑ x_2 ∈ range 7, qq x_2 * U (ve + vv x_2) (x x_1) (P x_2) - ∑ x_1, ∑ x_2 ∈ range 7, zz x_2 * (1 / ra e x_2 (x x_1)))
  rw [sum_comm (f:=fun i a => zz a*(1/ra e a (x i)))] at r
  --> r : … ≤ 2 * (↑14 * ee) + 2 * (… - ∑ y ∈ range 7, ∑ x_1, zz y * (1 / ra e y (x x_1)))
  simp only [←mul_sum,Nat.cast_ofNat] at r
  --> r : … ≤ 2 * (14 * ee) + 2 * (… - ∑ x_1 ∈ range 7, zz x_1 * ∑ i, 1 / ra e x_1 (x i))
  simp only [MK,MV,V,low,sum_add_distrib,←sum_mul,←mul_assoc]
  --> ⊢ (∑ x_1, ∑ x_2, (fderiv ℝ f x) (dir x_1 x_2) ^ 2 + (∑ i, ∑ i_1, …) * f x ^ 2) / 2 + (∑ i ∈ range 7, zz i * ∑ i_1, 1 / ra e i (x i_1)) * f x ^ 2 + (nr - bg / 2 - 7 * uu (ve + ve) 0 - 14 * ee) * f x ^ 2 ≤ (∑ i, ∑ k, (fderiv ℝ f x) (dir i k) ^ 2) / 2 + ((∑ i, ∑ j, 1 / ‖x j - x i‖) / 2 - ∑ a ∈ range 7, zz a * ∑ i, 1 / ‖x i - P a‖ + nr) * f x ^ 2 + (∑ i ∈ range 7, zz i * ∑ i_1, 1 / ‖x i_1 - P i‖) * f x ^ 2
  linarith [mul_le_mul_of_nonneg_right o (sq_nonneg (f x)),mul_le_mul_of_nonneg_right r (sq_nonneg (f x))])
 --> this : ∫ (x : X), (∑ i, ∑ i_1, ((fderiv ℝ f x) (dir i i_1) ^ 2 + ((∑ a ∈ range 7, fld e a i_1 (x i)) ^ 2 - ∑ a ∈ range 7, dfl e a i_1 (x i)) * f x ^ 2)) / 2 + ∑ i ∈ range 7, zz i * ∑ i_1, 1 / ra e i (x i_1) * f x ^ 2 + low * f x ^ 2 ≤ ∫ (x : X), kinetic M.mass f x + M.potential x * f x ^ 2 + ∑ i ∈ range 7, zz i * ∑ i_1, 1 / ‖x i_1 - P i‖ * f x ^ 2
 rw [D.2,(E.add C).2] at this; /-> this : ((∑ i, ∑ i_1, b i i_1) / 2 + ∑ i ∈ range 7, zz i * ∑ i_1, ∫ (x : X), 1 / ra e i (x i_1) * f x ^ 2) + low * 1 ≤ M.energy f + Q -/ linarith
theorem main : Facts → Claim (-90.05374) ∧ ¬Claim (-42.1569987) := by
 rintro ⟨a,b,c,d,e,f,g,l,u,-⟩
 --> a : 0 < ve ∧ 0 < ee ∧ 0 < ng
 --> b : ∀ a < 7, 0 < qq a ∧ 0 < vv a ∧ 0 < rr a ∧ 0 < de a ∧ zz a ≤ hl a 2 0 (rr a / ↑ng)
 --> c : ∀ a < 7, ∀ k < 40, ht a k ≤ rr a;  d : ∀ a < 7, ∀ b < 7, a = b ∨ rr a + rr b < √(d2 a b)
 --> e : ∀ a < 7, ∀ k < ng, 0 ≤ ok a (↑k * (rr a / ↑ng)) ((↑k + 1) * (rr a / ↑ng));  f : ∀ p < nb, 0 < wd p
 --> g : ∀ i < 7, 0 < nm i;  l : -90.05374 ≤ low;  u : upp < -42.1569987
 have L := lower ⟨a,b,c,d,e⟩
 --> L : ∀ (f : (Fin 14 → Space) → ℝ), M.IsState f → low ≤ M.energy f
 have F : UF := ⟨f,g⟩
 have ne : ∃ f, M.IsState f := by
  by_contra h
  --> h : ¬∃ f, M.IsState f  ⊢ False
  linarith [upper F (b:=upp+1) fun f k => (h ⟨f,k⟩).elim]
 have B : low∈lowerBounds (M.energy '' {f | M.IsState f}) := by rintro _ ⟨f,h,rfl⟩; /-> f : (Fin 14 → Space) → ℝ;  h : f ∈ {f | M.IsState f}  ⊢ low ≤ M.energy f -/ exact L f h
 exact ⟨l.trans (le_csInf (Set.Nonempty.image _ ne) B),fun h => u.not_ge (upper F fun f k => le_trans h (csInf_le ⟨_,B⟩ ⟨f,k,rfl⟩))⟩
```
